# Three negative kaons and one neon-20 nucleus: energy: bounds proved in Lean

## Problem

I want rigorous lower and upper bounds on the ground-state energy of three negative kaons and one neon-20 nucleus, in hartree. The Hamiltonian is the nonrelativistic Coulomb one for point charges, with no other interaction. All the particles move, and the Lean file below gives their masses in electron masses. Each negative kaon is a boson of spin 0.

## Result

The exact value is between -124228.9637666 and -124228.9632607. The bounds differ by 4.1e-9 of the size of the lower one.

## The claim in Lean 4

```lean
import Mathlib

open MeasureTheory

abbrev Space := EuclideanSpace ℝ (Fin 3)

/-- `N` quantum particles: their masses, their potential energy, and a condition on their wave function. -/
structure Particles (N : ℕ) where
  mass : Fin N → ℝ
  potential : (Fin N → Space) → ℝ
  Allowed : ((Fin N → Space) → ℝ) → Prop

def Particles.IsState {N : ℕ} (S : Particles N) (ψ : (Fin N → Space) → ℝ) : Prop :=
  ContDiff ℝ (⊤ : ℕ∞) ψ ∧ HasCompactSupport ψ ∧ S.Allowed ψ ∧ ∫ x, ψ x ^ 2 = 1

noncomputable def kinetic {N : ℕ} (mass : Fin N → ℝ) (ψ : (Fin N → Space) → ℝ)
    (x : Fin N → Space) : ℝ :=
  ∑ i, ∑ k, fderiv ℝ ψ x (Pi.single i (EuclideanSpace.single k 1)) ^ 2 / (2 * mass i)

noncomputable def Particles.energy {N : ℕ} (S : Particles N) (ψ : (Fin N → Space) → ℝ) : ℝ :=
  ∫ x, (kinetic S.mass ψ x + S.potential x * ψ x ^ 2)

noncomputable def Particles.groundEnergy {N : ℕ} (S : Particles N) : ℝ :=
  sInf (S.energy '' {ψ | S.IsState ψ})

/-- The Pauli principle for electrons, of which the first `up` have spin up and the rest spin down. -/
def Pauli {N : ℕ} (up : ℕ) (ψ : (Fin N → Space) → ℝ) : Prop :=
  ∀ i j : Fin N, i ≠ j → (i.val < up ↔ j.val < up) → ∀ x, ψ (x ∘ Equiv.swap i j) = -ψ x

/-- The Coulomb energy of electrons at `x`, among nuclei given as (charge, position). -/
noncomputable def coulomb {N : ℕ} (nuclei : List (ℝ × Space)) (x : Fin N → Space) : ℝ :=
  ∑ i, ((∑ j ∈ Finset.Iio i, 1 / ‖x i - x j‖) - (nuclei.map fun n => n.1 / ‖x i - n.2‖).sum)

/-- The Coulomb repulsion of the nuclei, with each pair counted once. -/
noncomputable def nuclearRepulsion : List (ℝ × Space) → ℝ
  | [] => 0
  | n :: rest => (rest.map fun m => n.1 * m.1 / ‖n.2 - m.2‖).sum + nuclearRepulsion rest

/-- `N` electrons, `up` of them with spin up, among fixed nuclei. -/
noncomputable def molecule (N up : ℕ) (nuclei : List (ℝ × Space)) : Particles N where
  mass _ := 1
  potential x := coulomb nuclei x + nuclearRepulsion nuclei
  Allowed := Pauli up

/-- The same particles, with a further condition on their wave function. -/
def Particles.restrict {N : ℕ} (S : Particles N) (P : ((Fin N → Space) → ℝ) → Prop) : Particles N :=
  { S with Allowed := fun ψ => S.Allowed ψ ∧ P ψ }

/-- The same particles, with `V` added to their potential energy. -/
def Particles.perturb {N : ℕ} (S : Particles N) (V : (Fin N → Space) → ℝ) : Particles N :=
  { S with potential := fun x => S.potential x + V x }

/-- The energy levels, by the min-max principle. They are counted from 0, with multiplicity. -/
noncomputable def Particles.level {N : ℕ} (S : Particles N) (k : ℕ) : ℝ :=
  sInf {E | ∃ ψ : Fin (k + 1) → (Fin N → Space) → ℝ, ∀ c : Fin (k + 1) → ℝ, ∑ a, c a ^ 2 = 1 →
    S.IsState (∑ a, c a • ψ a) ∧ S.energy (∑ a, c a • ψ a) ≤ E}

noncomputable def mean {N : ℕ} (f ψ : (Fin N → Space) → ℝ) : ℝ :=
  ∫ x, f x * ψ x ^ 2

/-- The value of `A` in the ground state, or its least value if there are several: the lower limit of
`A ψ` as the energy of `ψ` tends to the lowest. -/
noncomputable def Particles.groundValue {N : ℕ} (S : Particles N) (A : ((Fin N → Space) → ℝ) → ℝ) : ℝ :=
  sSup {a | ∃ ε > 0, ∀ ψ, S.IsState ψ → S.energy ψ ≤ S.groundEnergy + ε → a ≤ A ψ}

/-- Moving point charges, among any fixed nuclei. Particles with the same label are identical and have
the same spin projection. They are bosons if that label is in `bosons`, and otherwise fermions. -/
noncomputable def moving (N : ℕ) (mass charge : Fin N → ℝ) (label : Fin N → ℕ) (bosons : List ℕ)
    (fixed : List (ℝ × Space)) : Particles N where
  mass := mass
  potential x := (∑ i, ((∑ j ∈ Finset.Iio i, charge i * charge j / ‖x i - x j‖) +
    (fixed.map fun n => charge i * n.1 / ‖x i - n.2‖).sum)) + nuclearRepulsion fixed
  Allowed ψ := ∀ i j, i ≠ j → label i = label j →
    ∀ x, ψ (x ∘ Equiv.swap i j) = if label i ∈ bosons then ψ x else -ψ x

noncomputable def particles : Particles 4 :=
  moving 4
    (mass := ![966.1, 966.1, 966.1, 36434])
    (charge := ![-1, -1, -1, 10])
    (label := ![0, 0, 0, 1])
    (bosons := [0]) (fixed := [])

noncomputable def quantity : ℝ :=
  particles.groundEnergy

def Claim (bound : ℝ) : Prop :=
  bound ≤ quantity
```

## Numerical facts

These assertions were checked in ball arithmetic. The proof assumes them, as the proposition `Facts` about exact real numbers, with their definitions in the namespace `Numerics`. A body of `...` stands for an array in the certificate.

```python
bits = 256
def size() -> Nat: ...
def aa(i: Nat, a: Nat) -> Real: ...
def co(i: Nat) -> Real: ...
nn = size()
lo = -124228.9637666/48305
up = -124228.9632607/48305
mid = (lo-9/4)/2
rad = ((lo+9/4)/2)**2
def dd(x0: Real, x1: Real, x2: Real, x3: Real, x4: Real, x5: Real) -> Real:
    return x0*(x1*(x2 + x3 + x4) + x2*(x3 + x5) + x3*(x4 + x5) + x4*x5) + x1*(x2*(x4 + x5) + x3*(x4 + x5) + x4*x5) + x2*(x3*(x4 + x5) + x4*x5)
def pp(x0: Real, x1: Real, x2: Real, x3: Real, x4: Real, x5: Real, a: Nat) -> Real:
    return ((x1*(x2 + x3 + x4) + x2*(x3 + x5) + x3*(x4 + x5) + x4*x5) if a==0 else (x0*(x2 + x3 + x4) + x2*(x4 + x5) + x3*(x4 + x5) + x4*x5) if a==1 else (x0*(x1 + x3 + x5) + x1*(x4 + x5) + x3*(x4 + x5) + x4*x5) if a==2 else (x0*(x1 + x2 + x4 + x5) + x1*(x4 + x5) + x2*(x4 + x5)) if a==3 else (x0*(x1 + x3 + x5) + x1*(x2 + x3 + x5) + x2*(x3 + x5)) if a==4 else (x0*(x2 + x3 + x4) + x1*(x2 + x3 + x4) + x2*(x3 + x4)))
def e2(x0: Real, x1: Real, x2: Real, x3: Real, x4: Real, x5: Real, a: Nat, b: Nat) -> Real:
    return ((((0) if b==0 else (x2 + x3 + x4) if b==1 else (x1 + x3 + x5) if b==2 else (x1 + x2 + x4 + x5) if b==3 else (x1 + x3 + x5) if b==4 else (x2 + x3 + x4))) if a==0 else (((x2 + x3 + x4) if b==0 else (0) if b==1 else (x0 + x4 + x5) if b==2 else (x0 + x4 + x5) if b==3 else (x0 + x2 + x3 + x5) if b==4 else (x2 + x3 + x4))) if a==1 else (((x1 + x3 + x5) if b==0 else (x0 + x4 + x5) if b==1 else (0) if b==2 else (x0 + x4 + x5) if b==3 else (x1 + x3 + x5) if b==4 else (x0 + x1 + x3 + x4))) if a==2 else (((x1 + x2 + x4 + x5) if b==0 else (x0 + x4 + x5) if b==1 else (x0 + x4 + x5) if b==2 else (0) if b==3 else (x0 + x1 + x2) if b==4 else (x0 + x1 + x2))) if a==3 else (((x1 + x3 + x5) if b==0 else (x0 + x2 + x3 + x5) if b==1 else (x1 + x3 + x5) if b==2 else (x0 + x1 + x2) if b==3 else (0) if b==4 else (x0 + x1 + x2))) if a==4 else (((x2 + x3 + x4) if b==0 else (x2 + x3 + x4) if b==1 else (x0 + x1 + x3 + x4) if b==2 else (x0 + x1 + x2) if b==3 else (x0 + x1 + x2) if b==4 else (0))))
def cc(x0: Real, x1: Real, x2: Real, x3: Real, x4: Real, x5: Real, a: Nat, b: Nat) -> Real:
    return ((((x1*(x2 + x3 + x4) + x2*(x3 + x5) + x3*(x4 + x5) + x4*x5) if b==0 else (x2*x5 + x3*(x4 + x5) + x4*x5) if b==1 else (x1*x4 + x3*(x4 + x5) + x4*x5) if b==2 else (-x1*x4 + x2*x5) if b==3 else (x1*(x2 + x3) + x2*(x3 + x5)) if b==4 else (x1*(x2 + x3 + x4) + x2*x3))) if a==0 else (((x2*x5 + x3*(x4 + x5) + x4*x5) if b==0 else (x0*(x2 + x3 + x4) + x2*(x4 + x5) + x3*(x4 + x5) + x4*x5) if b==1 else (x0*x3 + x3*(x4 + x5) + x4*x5) if b==2 else (x0*(x2 + x4) + x2*(x4 + x5)) if b==3 else (-x0*x3 + x2*x5) if b==4 else (x0*(-x2 - x3 - x4) - x2*x4))) if a==1 else (((x1*x4 + x3*(x4 + x5) + x4*x5) if b==0 else (x0*x3 + x3*(x4 + x5) + x4*x5) if b==1 else (x0*(x1 + x3 + x5) + x1*(x4 + x5) + x3*(x4 + x5) + x4*x5) if b==2 else (x0*(-x1 - x5) + x1*(-x4 - x5)) if b==3 else (x0*(-x1 - x3 - x5) - x1*x5) if b==4 else (-x0*x3 + x1*x4))) if a==2 else (((-x1*x4 + x2*x5) if b==0 else (x0*(x2 + x4) + x2*(x4 + x5)) if b==1 else (x0*(-x1 - x5) + x1*(-x4 - x5)) if b==2 else (x0*(x1 + x2 + x4 + x5) + x1*(x4 + x5) + x2*(x4 + x5)) if b==3 else (x0*(x1 + x5) + x1*x5 + x2*x5) if b==4 else (x0*(-x2 - x4) - x1*x4 - x2*x4))) if a==3 else (((x1*(x2 + x3) + x2*(x3 + x5)) if b==0 else (-x0*x3 + x2*x5) if b==1 else (x0*(-x1 - x3 - x5) - x1*x5) if b==2 else (x0*(x1 + x5) + x1*x5 + x2*x5) if b==3 else (x0*(x1 + x3 + x5) + x1*(x2 + x3 + x5) + x2*(x3 + x5)) if b==4 else (x0*x3 + x1*(x2 + x3) + x2*x3))) if a==4 else (((x1*(x2 + x3 + x4) + x2*x3) if b==0 else (x0*(-x2 - x3 - x4) - x2*x4) if b==1 else (-x0*x3 + x1*x4) if b==2 else (x0*(-x2 - x4) - x1*x4 - x2*x4) if b==3 else (x0*x3 + x1*(x2 + x3) + x2*x3) if b==4 else (x0*(x2 + x3 + x4) + x1*(x2 + x3 + x4) + x2*(x3 + x4)))))
def bb(x0: Real, x1: Real, x2: Real, x3: Real, x4: Real, x5: Real, a: Nat) -> Real:
    return ((x0*(374001*x0/91085 + 9661*x1/91085 + 9661*x2/91085 + 4*x4 + 4*x5) - 4*x1*x5 - 4*x2*x4) if a==0 else (x0*(9661*x1/91085 - 4*x5) + x1*(374001*x1/91085 + 9661*x2/91085 + 4*x3 + 4*x5) - 4*x2*x3) if a==1 else (x0*(9661*x2/91085 - 4*x4) + x1*(9661*x2/91085 - 4*x3) + x2*(374001*x2/91085 + 4*x3 + 4*x4)) if a==2 else (x1*(-9661*x2/91085 + 4*x3) + 4*x2*x3 + x3*(8*x3 + 4*x4 + 4*x5) - 4*x4*x5) if a==3 else (x0*(-9661*x2/91085 + 4*x4) + 4*x2*x4 + x3*(4*x4 - 4*x5) + x4*(8*x4 + 4*x5)) if a==4 else (x0*(-9661*x1/91085 + 4*x5) + 4*x1*x5 + x3*(-4*x4 + 4*x5) + 4*x4*x5 + 8*x5**2))
def pm(a: Nat, b: Nat) -> Nat:
    return ((((0) if b==0 else (1) if b==1 else (2) if b==2 else (3) if b==3 else (4) if b==4 else (5))) if a==0 else (((0) if b==0 else (2) if b==1 else (1) if b==2 else (3) if b==3 else (5) if b==4 else (4))) if a==1 else (((1) if b==0 else (0) if b==1 else (2) if b==2 else (4) if b==3 else (3) if b==4 else (5))) if a==2 else (((1) if b==0 else (2) if b==1 else (0) if b==2 else (4) if b==3 else (5) if b==4 else (3))) if a==3 else (((2) if b==0 else (0) if b==1 else (1) if b==2 else (5) if b==3 else (3) if b==4 else (4))) if a==4 else (((2) if b==0 else (1) if b==1 else (0) if b==2 else (5) if b==3 else (4) if b==4 else (3))))
@table(nn,6,6)
def At(i: Nat, s: Nat, a: Nat) -> Real:
    return aa(i,pm(s,a))
@table(nn,6,6)
def Bt(i: Nat, s: Nat, a: Nat) -> Real:
    return bb(At(i,s,0), At(i,s,1), At(i,s,2), At(i,s,3), At(i,s,4), At(i,s,5),a)
@table(nn,6)
def Tt(i: Nat, s: Nat) -> Real:
    return 6*(374001/364340)*(At(i,s,0)+At(i,s,1)+At(i,s,2))+12*(At(i,s,3)+At(i,s,4)+At(i,s,5))
@table(6)
def zz(a: Nat) -> Real:
    return (-2 if a<3 else 1/5)*(2/sqrt(pi))
def asc(x: Real) -> Real:
    return 1 if x==0 else arcsin(x)/x
def k1(i: Nat, j: Nat, s: Nat) -> Real:
    x0 = At(i,0,0)+At(j,s,0)
    x1 = At(i,0,1)+At(j,s,1)
    x2 = At(i,0,2)+At(j,s,2)
    x3 = At(i,0,3)+At(j,s,3)
    x4 = At(i,0,4)+At(j,s,4)
    x5 = At(i,0,5)+At(j,s,5)
    d = dd(x0, x1, x2, x3, x4, x5)
    @table(6)
    def p(a: Nat) -> Real:
        return pp(x0, x1, x2, x3, x4, x5,a)
    u = sum(Bt(i,0,a)*p(a) for a in range(6))/d
    v = sum(Bt(j,s,a)*p(a) for a in range(6))/d
    return (Tt(i,0)+Tt(j,s)-2*up-3/2*(u+v))/(d*sqrt(d))+2*sum(zz(a)/sqrt(p(a)) for a in range(6))/d
def k2(i: Nat, j: Nat, s: Nat) -> Real:
    x0 = At(i,0,0)+At(j,s,0)
    x1 = At(i,0,1)+At(j,s,1)
    x2 = At(i,0,2)+At(j,s,2)
    x3 = At(i,0,3)+At(j,s,3)
    x4 = At(i,0,4)+At(j,s,4)
    x5 = At(i,0,5)+At(j,s,5)
    d = dd(x0, x1, x2, x3, x4, x5)
    @table(6)
    def p(a: Nat) -> Real:
        return pp(x0, x1, x2, x3, x4, x5,a)
    u = sum(Bt(i,0,a)*p(a) for a in range(6))/d
    v = sum(Bt(j,s,a)*p(a) for a in range(6))/d
    @table(6)
    def r(a: Nat) -> Real:
        return 1/sqrt(p(a))
    @table(6)
    def w(a: Nat) -> Real:
        return zz(a)*r(a)
    @table(6)
    def eb(a: Nat) -> Real:
        return sum(Bt(j,s,b)*e2(x0, x1, x2, x3, x4, x5,a,b) for b in range(6))
    f = Tt(i,0)-mid
    g = Tt(j,s)-mid
    return ((f-3/2*u)*(g-3/2*v)-rad+3/2*(u*v-sum(Bt(i,0,a)*eb(a) for a in range(6))/d))/(d*sqrt(d))+sum(w(a)*(f+g-u-v-(eb(a)+sum(Bt(i,0,b)*e2(x0, x1, x2, x3, x4, x5,a,b) for b in range(6)))/(2*p(a))) for a in range(6))/d+sum(w(a)*(w(a)*(pi/2)+2*sum(w(b)*asc(cc(x0, x1, x2, x3, x4, x5,a,b)*r(a)*r(b)) for b in range(a))) for a in range(6))/sqrt(d)
assert all(0<At(i,s,0)+At(i,s,4)+At(i,s,5) and 0<pp(At(i,s,0), At(i,s,1), At(i,s,2), At(i,s,3), At(i,s,4), At(i,s,5),2) and 0<dd(At(i,s,0), At(i,s,1), At(i,s,2), At(i,s,3), At(i,s,4), At(i,s,5)) for i in range(nn) for s in range(6))
assert show(sum(co(i)*(co(i)*sum(k1(i,i,s) for s in range(6))+2*sum(co(j)*sum(k1(i,j,s) for s in range(6)) for j in range(i))) for i in range(nn)))<0
assert show(sum(co(i)*(co(i)*sum(k2(i,i,s) for s in range(6))+2*sum(co(j)*sum(k2(i,j,s) for s in range(6)) for j in range(i))) for i in range(nn)))<0
```

The certificate's arrays, by value or by size: size = 2550; aa: 2550 × 6; co: 2550.

The calls to `show` printed:

```text
[-1.199711113731953977116861e-10 +/- 7.38e-36]
[-1.260001616169294737010804e-9 +/- 9.85e-35]
```

## Proof

Comments that start with `-->` or `/->` are Lean's own output: what is new in the first goal and its hypotheses before the next tactic, apart from very long entries. In them, … is a subterm that hasn't changed since that goal or hypothesis was last shown.

```lean
noncomputable section
open Real Set Filter Topology
set_option maxHeartbeats 1600000
section
variable {X Z : Type} [MetricSpace X] [ProperSpace X] [MeasurableSpace X] [BorelSpace X]
 [MetricSpace Z] [ProperSpace Z]
class Nice (μ : Measure X) : Prop where
 fin : IsFiniteMeasure μ
 cpt : ∃ K, IsCompact K ∧ μ.restrict K = μ
lemma ni {μ : Measure X} [h : Nice μ] {f : X → ℝ} (c : Continuous f) : Integrable f μ := by
 obtain ⟨_,K,k,e⟩ := h
 --> fin✝ : IsFiniteMeasure μ;  K : Set X;  k : IsCompact K;  e : μ.restrict K = μ
 rw [← e]; /-> ⊢ Integrable f (μ.restrict K) -/ exact c.continuousOn.integrableOn_compact k
@[fun_prop] lemma nc {μ : Measure X} [h : Nice μ] {f : Z → X → ℝ} (c : Continuous fun p : Z×X => f p.1 p.2) : Continuous fun z => ∫ x, f z x ∂μ := by
 obtain ⟨_,K,k,e⟩ := h
 --> fin✝ : IsFiniteMeasure μ;  K : Set X;  k : IsCompact K;  e : μ.restrict K = μ
 rw [← e]; /-> ⊢ Continuous[PseudoMetricSpace.toUniformSpace.toTopologicalSpace, _] fun z => ∫ (x : X) in K, f z x ∂μ -/ exact continuous_parametric_integral_of_continuous c k
lemma nice (μ : Measure X) [IsFiniteMeasureOnCompacts μ] {K} (k : IsCompact K) : Nice (μ.restrict K) :=
 ⟨isFiniteMeasure_restrict.2 k.measure_ne_top,K,k,Measure.restrict_restrict_of_subset le_rfl⟩
abbrev iv (a b : ℝ) := volume.restrict (Ioo a b)
instance (a b : ℝ) : Nice (iv a b) := by
 rw [iv,Measure.restrict_congr_set Ioo_ae_eq_Icc]; /-> ⊢ Nice (volume.restrict (Icc a b)) -/ exact nice _ isCompact_Icc
variable [MeasurableSpace Z] [BorelSpace Z]
instance (μ : Measure X) (ν : Measure Z) [h : Nice μ] [g : Nice ν] : Nice (μ.prod ν) := by
 obtain ⟨_,K,k,e⟩ := h
 --> fin✝ : IsFiniteMeasure μ;  K : Set X;  k : IsCompact K;  e : μ.restrict K = μ
 obtain ⟨_,L,l,f⟩ := g
 --> fin✝ : IsFiniteMeasure ν;  L : Set Z;  l : IsCompact L;  f : ν.restrict L = ν
 exact ⟨inferInstance,_,k.prod l,by rw [← Measure.prod_restrict,e,f]⟩
macro "NI" : term => `(ni (by fun_prop))
structure HI {T : Type} [MeasurableSpace T] (μ : Measure T) (f : T → ℝ) (v : ℝ) : Prop where
 i : Integrable f μ
 e : ∫ x, f x ∂μ = v
section
variable {T U : Type} [MeasurableSpace T] [MeasurableSpace U] {μ : Measure T} {f g : T → ℝ} {a b : ℝ}
lemma hi (h : Integrable f μ) : HI μ f (∫ x, f x ∂μ) := ⟨h,rfl⟩
lemma HI.add (h : HI μ f a) (k : HI μ g b) : HI μ (fun x => f x+g x) (a+b) := ⟨h.i.add k.i,by rw [integral_add h.i k.i,h.e,k.e]⟩
lemma HI.sub (h : HI μ f a) (k : HI μ g b) : HI μ (fun x => f x-g x) (a-b) := ⟨h.i.sub k.i,by rw [integral_sub h.i k.i,h.e,k.e]⟩
lemma HI.mul (h : HI μ f a) (c : ℝ) : HI μ (fun x => c*f x) (c*a) := ⟨h.i.const_mul c,by rw [integral_const_mul,h.e]⟩
lemma HI.to (h : HI μ f a) (e : ∀ x, f x=g x) (k : a=b) : HI μ g b := by rwa [← funext e,← k]
lemma HI.eq (h : HI μ f a) (e : ∀ x, f x=g x) : ∫ x, g x ∂μ = a := (h.to e rfl).e
lemma HI.le (h : HI μ f a) (k : HI μ g b) (e : ∀ x, f x ≤ g x) : a ≤ b := by rw [← h.e,← k.e]; exact integral_mono h.i k.i e
lemma HI.sum {ι : Type} (s : Finset ι) {f : ι → T → ℝ} {a : ι → ℝ} (h : ∀ i∈s, HI μ (f i) (a i)) : HI μ (fun x => ∑ i∈s, f i x) (∑ i∈s, a i) :=
 ⟨integrable_finset_sum _ fun i k => (h i k).i,by rw [integral_finset_sum _ fun i k => (h i k).i]; exact Finset.sum_congr rfl fun i k => (h i k).e⟩
lemma HI.ton {ν : Measure U} [SFinite μ] [SFinite ν] {F : T×U → ℝ} (h : HI μ f a) (m : Measurable F) (p : ∀ x, 0 ≤ F x) (k : ∀ x, HI ν (fun y => F (x,y)) (f x)) : HI (μ.prod ν) F a := by
 have i : Integrable F (μ.prod ν) := (integrable_prod_iff m.aestronglyMeasurable).2 ⟨.of_forall fun x => (k x).i,by simpa only [norm_of_nonneg (p _),(k _).e] using h.i⟩
 exact ⟨i,by simp only [integral_prod _ i,(k _).e,h.e]⟩
end
lemma hn (μ : Measure X) [Nice μ] (f : X → ℝ) (c : Continuous f := by fun_prop) : HI μ f (∫ x, f x ∂μ) := hi (ni c)
lemma sqi (μ : Measure X) [Nice μ] (f g : X → ℝ) (c : ℝ) (hf : Continuous f := by fun_prop) (hg : Continuous g := by fun_prop) :
 ∫ x, (f x-c*g x)^2 ∂μ = (∫ x, f x^2 ∂μ)-2*c*(∫ x, g x*f x ∂μ)+c^2*∫ x, g x^2 ∂μ :=
 (((hn μ fun x => f x^2).sub ((hn μ fun x => g x*f x).mul _)).add ((hn μ fun x => g x^2).mul _)).eq fun x => by ring
lemma nd (μ : Measure X) [h : Nice μ] (F G : ℝ → X → ℝ) (f : Continuous ↿F) (g : Continuous ↿G) (d : ∀ t x, HasDerivAt (F · x) (G t x) t) (t) : HasDerivAt (fun t => ∫ x, F t x ∂μ) (∫ x, G t x ∂μ) t := by
 obtain ⟨K,k,e⟩ := h.cpt
 --> K : Set X;  k : IsCompact K;  e : μ.restrict K = μ
 obtain ⟨C,c⟩ := ((isCompact_closedBall t 1).prod k).exists_bound_of_continuousOn g.continuousOn
 --> C : ℝ;  c : ∀ x ∈ Metric.closedBall t 1 ×ˢ K, ‖↿G x‖ ≤ C
 refine (hasDerivAt_integral_of_dominated_loc_of_deriv_le (F':=G) (bound:=fun _ => C) (Metric.closedBall_mem_nhds t one_pos) (.of_forall fun t => Continuous.aestronglyMeasurable (by fun_prop)) NI (Continuous.aestronglyMeasurable (by fun_prop)) ?_ NI (.of_forall fun x t _ => d t x)).2
 --> ⊢ ∀ᵐ (a : X) ∂μ, ∀ x ∈ Metric.closedBall t 1, ‖G x a‖ ≤ C
 rw [← e]; /-> ⊢ ∀ᵐ (a : X) ∂μ.restrict K, ∀ x ∈ Metric.closedBall t 1, ‖G x a‖ ≤ C -/ filter_upwards [ae_restrict_mem k.measurableSet] with x hx s hs using c (s,x) ⟨hs,hx⟩
lemma splitm (μ : Measure X) [Nice μ] (w : X → ℝ) (cw : Continuous w) (pw : ∀ᵐ x ∂μ, 0 ≤ w x) (M : ℝ) (pM : 0<M) (hM : ∫ x, w x ∂μ = M)
 (F G : ℝ → X → ℝ) (f : Continuous ↿F) (g : Continuous ↿G) (d : ∀ t x, HasDerivAt (F · x) (G t x) t) :
 ∃ m n H C : ℝ → ℝ, (∀ t, HasDerivAt m (n t) t) ∧ (∀ t, HasDerivAt H (2*C t) t) ∧
 (∀ t c, ∫ x, w x*(F t x-c)^2 ∂μ = H t+M*(m t-c)^2) ∧ (∀ t, 0 ≤ H t) ∧ ∀ t z, M*n t^2+2*z*C t-z^2*H t  ≤  ∫ x, w x*G t x^2 ∂μ := by
 let m t := (∫ x, w x*F t x ∂μ)/M
 let n t := (∫ x, w x*G t x ∂μ)/M
 have E (u : X → ℝ) (cu : Continuous u) (c) : ∫ x, w x*(u x-c)^2 ∂μ = (∫ x, w x*u x^2 ∂μ)-M*((∫ x, w x*u x ∂μ)/M)^2+M*((∫ x, w x*u x ∂μ)/M-c)^2 :=
  ((((hn μ fun x => w x*u x^2).sub ((hn μ fun x => w x*u x).mul (2*c))).add ((hn μ w).mul (c^2))).to (fun x => by ring) (by rw [hM]; field_simp; ring)).e
 have P (u : X → ℝ) (cu : Continuous u) : 0 ≤ (∫ x, w x*u x^2 ∂μ)-M*((∫ x, w x*u x ∂μ)/M)^2 := by
  have := (integral_nonneg_of_ae (pw.mono fun x h => mul_nonneg h (sq_nonneg _))).trans_eq (E u cu ((∫ x, w x*u x ∂μ)/M))
  --> this : 0 ≤ ∫ (x : X), w x * u x ^ 2 ∂μ - M * ((∫ (x : X), w x * u x ∂μ) / M) ^ 2 + M * ((∫ (x : X), w x * u x ∂μ) / M - (∫ (x : X), w x * u x ∂μ) / M) ^ 2
  simpa using this
 have dm (t) : HasDerivAt m (n t) t := (nd μ (fun t x => w x*F t x) (fun t x => w x*G t x) (by fun_prop) (by fun_prop) (fun t x => (d t x).const_mul _) t).div_const M
 refine ⟨m,n,fun t => (∫ x, w x*F t x^2 ∂μ)-M*m t^2,fun t => (∫ x, w x*F t x*G t x ∂μ)-M*m t*n t,dm,fun t => ?_,fun t => E _ (by fun_prop),fun t => P _ (by fun_prop),fun t z => ?_⟩
 --> t : ℝ
 --> ⊢ HasDerivAt (fun t => ∫ (x : X), w x * F t x ^ 2 ∂μ - M * m t ^ 2) (2 * (fun t => ∫ (x : X), w x * F t x * G t x ∂μ - M * m t * n t) t) t
 · refine ((nd μ (fun t x => w x*F t x^2) (fun t x => 2*(w x*F t x*G t x)) (by fun_prop) (by fun_prop) (fun t x => (((d t x).fun_pow 2).const_mul _).congr_deriv (by simp; ring)) t).sub (((dm t).fun_pow 2).const_mul M)).congr_deriv ?_
   --> ⊢ ∫ (x : X), 2 * (w x * F t x * G t x) ∂μ - M * (↑2 * m t ^ (2 - 1) * n t) = 2 * …
   rw [integral_const_mul]; simp; /-> ⊢ 2 * ∫ (a : X), w a * F t a * G t a ∂μ - M * (2 * m t * n t) = 2 * (∫ (a : X), w a * F t a * G t a ∂μ - M * m t * n t) -/ ring
 --> t z : ℝ
 --> ⊢ M * n t ^ 2 + 2 * z * (fun t => ∫ (x : X), w x * F t x * G t x ∂μ - M * m t * n t) t - z ^ 2 * (fun t => ∫ (x : X), w x * F t x ^ 2 ∂μ - M * m t ^ 2) t ≤ ∫ (x : X), w x * G t x ^ 2 ∂μ
 · have := P (fun x => G t x-z*F t x) (by fun_prop)
   --> this : 0 ≤ ∫ (x : X), w x * (G t x - z * F t x) ^ 2 ∂μ - M * ((∫ (x : X), w x * (G t x - z * F t x) ∂μ) / M) ^ 2
   rw [(((hn μ fun x => w x*G t x^2).sub ((hn μ fun x => w x*F t x*G t x).mul (2*z))).add ((hn μ fun x => w x*F t x^2).mul (z^2))).eq (g:=fun x => w x*(G t x-z*F t x)^2) (fun x => by ring),
    ((hn μ fun x => w x*G t x).sub ((hn μ fun x => w x*F t x).mul z)).eq (g:=fun x => w x*(G t x-z*F t x)) (fun x => by ring)] at this
   --> this : 0 ≤ ∫ (x : X), w x * G t x ^ 2 ∂μ - 2 * z * ∫ (x : X), w x * F t x * G t x ∂μ + z ^ 2 * ∫ (x : X), w x * F t x ^ 2 ∂μ - M * ((∫ (x : X), w x * G t x ∂μ - z * ∫ (x : X), w x * F t x ∂μ) / M) ^ 2
   simp only [m,n]; /-> ⊢ M * ((∫ (x : X), w x * G t x ∂μ) / M) ^ 2 + 2 * z * (∫ (x : X), w x * F t x * G t x ∂μ - M * ((∫ (x : X), w x * F t x ∂μ) / M) * ((∫ (x : X), w x * G t x ∂μ) / M)) - z ^ 2 * (∫ (x : X), w x * F t x ^ 2 ∂μ - M * ((∫ (x : X), w x * F t x ∂μ) / M) ^ 2) ≤ ∫ (x : X), w x * G t x ^ 2 ∂μ -/ linear_combination this
lemma two (μ : Measure X) (ν : Measure Z) [a : Nice μ] [b : Nice ν] (g : X → ℝ) (h : Z → ℝ) (F : X → Z → ℝ) (cg : Continuous g) (ch : Continuous h) (cf : Continuous ↿F) (ng : ∫ x, g x^2 ∂μ=1) (nh : ∫ x, h x^2 ∂ν=1) :
 (∫ x, (∫ y, h y*F x y ∂ν)^2 ∂μ)+(∫ y, (∫ x, g x*F x y ∂μ)^2 ∂ν)  ≤  (∫ x, ∫ y, F x y^2 ∂ν ∂μ)+(∫ x, g x*∫ y, h y*F x y ∂ν ∂μ)^2 := by
 have := a.fin; have := b.fin
 --> this✝ : IsFiniteMeasure μ;  this : IsFiniteMeasure ν
 let u y := ∫ x, g x*F x y ∂μ
 let v x := ∫ y, h y*F x y ∂ν
 have cu : Continuous u := nc (by fun_prop)
 have cv : Continuous v := nc (by fun_prop)
 have sw (k : Z → ℝ) (ck : Continuous k) : ∫ x, g x*∫ y, k y*F x y ∂ν ∂μ = ∫ y, k y*u y ∂ν := by
  simp only [u,← integral_const_mul]; rw [integral_integral_swap NI]; /-> ⊢ ∫ (y : Z), ∫ (x : X), g x * (k y * F x y) ∂μ ∂ν = ∫ (y : Z), ∫ (a : X), k y * (g a * F a y) ∂μ ∂ν -/ simp only [mul_left_comm]
 let c := ∫ y, h y*u y ∂ν
 have B (x) : (v x-c*g x)^2  ≤  ∫ y, (F x y-g x*u y)^2 ∂ν := by
  have e := (integral_nonneg fun y => sq_nonneg _).trans_eq (sqi ν (fun y => F x y-g x*u y) h (v x-c*g x))
  --> e : 0 ≤ ∫ (x_1 : Z), (F x x_1 - g x * u x_1) ^ 2 ∂ν - 2 * (v x - c * g x) * ∫ (x_1 : Z), h x_1 * (F x x_1 - g x * u x_1) ∂ν + (v x - c * g x) ^ 2 * ∫ (x : Z), h x ^ 2 ∂ν
  have k : ∫ y, h y*(F x y-g x*u y) ∂ν = v x-g x*c := ((hn ν fun y => h y*F x y).sub ((hn ν fun y => h y*u y).mul _)).eq fun y => by ring
  rw [nh,k] at e; /-> e : 0 ≤ … - 2 * (v x - c * g x) * (v x - g x * c) + (v x - c * g x) ^ 2 * 1 -/ linarith
 have e := (hn μ fun x => (v x-c*g x)^2).le (((hn μ fun x => ∫ y, F x y^2 ∂ν).sub ((hn μ fun x => g x*∫ y, u y*F x y ∂ν).mul 2)).add ((hn μ fun x => g x^2).mul (∫ y, u y^2 ∂ν))) fun x => by linarith [B x,sqi ν (F x) u (g x)]
 --> e : ∫ (x : X), (v x - c * g x) ^ 2 ∂μ ≤ ∫ (x : X), ∫ (y : Z), F x y ^ 2 ∂ν ∂μ - 2 * ∫ (x : X), g x * ∫ (y : Z), u y * F x y ∂ν ∂μ + (∫ (y : Z), u y ^ 2 ∂ν) * ∫ (x : X), g x ^ 2 ∂μ
 rw [sqi μ v g c,ng,sw u cu] at e
 --> e : ∫ (x : X), v x ^ 2 ∂μ - 2 * c * ∫ (x : X), g x * v x ∂μ + c ^ 2 * 1 ≤ … - 2 * ∫ (y : Z), u y * u y ∂ν + (∫ (y : Z), u y ^ 2 ∂ν) * 1
 simp only [v,sw h ch,c,← sq] at e ⊢
 --> e : ∫ (x : X), (∫ (y : Z), h y * F x y ∂ν) ^ 2 ∂μ - (2 * ∫ (y : Z), h y * u y ∂ν) * ∫ (y : Z), h y * u y ∂ν + (∫ (y : Z), h y * u y ∂ν) ^ 2 * 1 ≤ … - 2 * ∫ (y : Z), u y ^ 2 ∂ν + (∫ (y : Z), u y ^ 2 ∂ν) * 1
 --> ⊢ … ≤ … + (∫ (y : Z), h y * u y ∂ν) ^ 2
 simp only [u] at e ⊢; /-> e : … - (2 * ∫ (y : Z), h y * ∫ (x : X), g x * F x y ∂μ ∂ν) * ∫ (y : Z), h y * ∫ (x : X), g x * F x y ∂μ ∂ν + (∫ (y : Z), h y * ∫ (x : X), g x * F x y ∂μ ∂ν) ^ 2 * 1 ≤ … - 2 * ∫ (y : Z), (∫ (x : X), g x * F x y ∂μ) ^ 2 ∂ν + (∫ (y : Z), (∫ (x : X), g x * F x y ∂μ) ^ 2 ∂ν) * 1  ⊢ … ≤ … + (∫ (y : Z), h y * ∫ (x : X), g x * F x y ∂μ ∂ν) ^ 2 -/ linarith
end
lemma sturm {a b c M l : ℝ} {m n H C K : ℝ → ℝ} (w α β v W : ℝ → ℝ) (ac : a<c) (cb : c<b) (pM : 0<M)
 (dm : ∀ t, HasDerivAt m (n t) t) (dH : ∀ t, HasDerivAt H (2*C t) t) (q : ∀ t z, M*n t^2+2*z*C t-z^2*H t ≤ K t)
 (u : ℝ → ℝ) (du : Differentiable ℝ u) (u0 : u c=0) (u1 : deriv u c≠0) (un : ∀ t∈Icc a b, t≠c → u t≠0)
 (ca : Continuous α) (cβ : Continuous β) (cW : Continuous W)
 (h : ∀ t∈Ioo a b, u t≠0 → 0<w t ∧ HasDerivAt α (v t-l*w t-α t^2/w t) t ∧ HasDerivAt (fun t => β t/u t) (-l*w t-(β t/u t)^2/w t) t ∧ w t*K t+v t*H t-l*w t*(H t+M*(m t-m c)^2) ≤ W t)
 (ba : α a*H a=0) (bb : 0 ≤ α b*H b) (bc : β a=0) (bd : 0 ≤ β b/u b) : 0 ≤ ∫ t, W t ∂iv a b := by
 have cm : Differentiable ℝ m := fun t => (dm t).differentiableAt
 have cH : Differentiable ℝ H := fun t => (dH t).differentiableAt
 have ds (f : ℝ → ℝ) (d : Differentiable ℝ f) : Continuous (dslope f c) := continuousOn_univ.1 ((continuousOn_dslope univ_mem).2 ⟨d.continuous.continuousOn,d c⟩)
 let P t := α t*H t+M*(β t/u t*(m t-m c)^2)
 have cp : ContinuousOn P (Icc a b) := by
  refine (ca.mul cH.continuous).continuousOn.add (continuousOn_const.mul ?_)
  --> ⊢ ContinuousOn (fun t => β t / u t * (m t - m c) ^ 2) (Icc a b)
  have := ds m cm; have := ds u du; have := cm.continuous
  --> this✝¹ : Continuous (dslope m c);  this✝ : Continuous (dslope u c);  this : Continuous m
  refine ContinuousOn.congr (f:=fun t => β t*(m t-m c)*dslope m c t/dslope u c t) (.div (by fun_prop) (by fun_prop) fun t ht => ?_) fun t ht => ?_
  --> t : ℝ;  ht : t ∈ Icc a b  ⊢ dslope u c t ≠ 0
  all_goals by_cases e : t=c
  --> e : t = c
  · simpa [e]
  --> e : ¬t = c
  · simp [dslope_of_ne _ e,slope_def_field,u0,un t ht e,sub_ne_zero.2 e]
  --> e : t = c
  --> ⊢ β t / u t * (m t - m c) ^ 2 = (fun t => β t * (m t - m c) * dslope m c t / dslope u c t) t
  · simp [e]
  --> e : ¬t = c
  --> ⊢ β t / u t * (m t - m c) ^ 2 = (fun t => β t * (m t - m c) * dslope m c t / dslope u c t) t
  · have := sub_ne_zero.2 e
    --> this : t - c ≠ 0
    simp only [dslope_of_ne _ e,slope_def_field,u0,sub_zero]; /-> ⊢ β t / u t * (m t - m c) ^ 2 = β t * (m t - m c) * ((m t - m c) / (t - c)) / (u t / (t - c)) -/ field_simp
 have D (t) (ht : t∈Ioo a b) (e : t≠c) : DifferentiableAt ℝ P t ∧ deriv P t ≤ W t := by
  obtain ⟨p,d,f,k⟩ := h t ht (un t (Ioo_subset_Icc_self ht) e)
  --> p : 0 < w t;  d : HasDerivAt α (v t - l * w t - α t ^ 2 / w t) t
  --> f : HasDerivAt (fun t => β t / u t) (-l * w t - (β t / u t) ^ 2 / w t) t
  --> k : w t * K t + v t * H t - l * w t * (H t + M * (m t - m c) ^ 2) ≤ W t
  have z : HasDerivAt P _ t := (d.mul (dH t)).add ((f.mul (((dm t).sub_const (m c)).fun_pow 2)).const_mul M)
  --> z : HasDerivAt P ((v t - l * w t - α t ^ 2 / w t) * H t + α t * (2 * C t) + M * ((-l * w t - (β t / u t) ^ 2 / w t) * (m t - m c) ^ 2 + β t / u t * (↑2 * (m t - m c) ^ (2 - 1) * n t))) t
  refine ⟨z.differentiableAt,le_trans ?_ k⟩
  --> ⊢ deriv P t ≤ w t * K t + v t * H t - l * w t * (H t + M * (m t - m c) ^ 2)
  rw [z.deriv]; generalize β t/u t=B
  --> B : ℝ
  --> ⊢ (v t - l * w t - α t ^ 2 / w t) * H t + α t * (2 * C t) + M * ((-l * w t - B ^ 2 / w t) * (m t - m c) ^ 2 + B * (↑2 * (m t - m c) ^ (2 - 1) * n t)) ≤ …
  have := add_nonneg (mul_nonneg p.le (sub_nonneg.2 (q t (α t/w t)))) (show 0 ≤ M*w t*(n t-B/w t*(m t-m c))^2 by positivity)
  --> this : 0 ≤ w t * (K t - (M * n t ^ 2 + 2 * (α t / w t) * C t - (α t / w t) ^ 2 * H t)) + M * w t * (n t - B / w t * (m t - m c)) ^ 2
  refine sub_nonneg.1 (this.trans_eq ?_); norm_num; field_simp; /-> ⊢ w t ^ 2 * K t - (w t * (w t * M * n t ^ 2 + 2 * α t * C t) - α t ^ 2 * H t) + M * (w t * n t - B * (m t - m c)) ^ 2 = w t * (w t * K t + H t * v t - w t * l * (H t + M * (m t - m c) ^ 2)) - (H t * (w t * (v t - w t * l) - α t ^ 2) + w t * 2 * α t * C t + M * (m t - m c) * ((m t - m c) * (-(w t ^ 2 * l) - B ^ 2) + w t * n t * 2 * B)) -/ ring
 have I (x y) (ax : a ≤ x) (xy : x ≤ y) (yb : y ≤ b) (e : ∀ t∈Ioo x y, t≠c) : P y-P x ≤ ∫ t in x..y, W t :=
  intervalIntegral.sub_le_integral_of_hasDeriv_right_of_le xy (cp.mono (Icc_subset_Icc ax yb)) (fun t ht => (D t (Ioo_subset_Ioo ax yb ht) (e t ht)).1.hasDerivAt.hasDerivWithinAt) cW.integrableOn_Icc fun t ht => (D t (Ioo_subset_Ioo ax yb ht) (e t ht)).2
 have e := add_le_add (I a c le_rfl ac.le cb.le fun t h => h.2.ne) (I c b ac.le cb.le le_rfl fun t h => h.1.ne')
 --> e : P c - P a + (P b - P c) ≤ (∫ (t : ℝ) in a..c, W t) + ∫ (t : ℝ) in c..b, W t
 rw [intervalIntegral.integral_add_adjacent_intervals (cW.intervalIntegrable _ _) (cW.intervalIntegrable _ _),intervalIntegral.integral_of_le (ac.trans cb).le,integral_Ioc_eq_integral_Ioo] at e
 --> e : P c - P a + (P b - P c) ≤ ∫ (t : ℝ) in Ioo a b, W t ∂volume
 have : P a=0 := by simp only [P,ba,bc]; /-> ⊢ 0 + M * (0 / u a * (m a - m c) ^ 2) = 0 -/ simp
 have : 0 ≤ P b := add_nonneg bb (mul_nonneg pM.le (mul_nonneg bd (sq_nonneg _)))
 unfold iv; /-> ⊢ 0 ≤ ∫ (t : ℝ) in Ioo a b, W t -/ linarith
lemma ivi {a b : ℝ} (h : a ≤ b) (f : ℝ → ℝ) : ∫ t, f t ∂iv a b=∫ t in a..b, f t := by
 rw [intervalIntegral.integral_of_le h,integral_Ioc_eq_integral_Ioo]
lemma wirt (f g : ℝ → ℝ) (d : ∀ t, HasDerivAt f (g t) t) (cg : Continuous g) (p : f π=f (-π)) : ∃ c, ∫ t, (f t-c)^2 ∂iv (-π) π  ≤  ∫ t, g t^2 ∂iv (-π) π := by
 have h : -π<π := by linarith [pi_pos]
 have cf : Continuous f := continuous_iff_continuousAt.2 fun t => (d t).continuousAt
 let c := (∫ t in -π..π, f t)/(π+π)
 have P (u : ℝ → ℝ) (cu : Continuous u) := hasSum_sq_fourierCoeffOn (f:=fun t => (u t:ℂ)) h ((memLp_two_iff_integrable_sq_norm (Continuous.aestronglyMeasurable (by fun_prop))).2 (Continuous.integrableOn_Ioc (by fun_prop)))
 --> P : ∀ (u : ℝ → ℝ), Continuous u → HasSum (fun i => ‖fourierCoeffOn h (fun t => ↑(u t)) i‖ ^ 2) ((π - -π)⁻¹ • ∫ (x : ℝ) in -π..π, ‖↑(u x)‖ ^ 2)
 have := hasSum_le (fun n => ?_) (P (fun t => f t-c) (by fun_prop)) (P g cg)
 --> this : (π - -π)⁻¹ • ∫ (x : ℝ) in -π..π, ‖↑(f x - c)‖ ^ 2 ≤ (π - -π)⁻¹ • ∫ (x : ℝ) in -π..π, ‖↑(g x)‖ ^ 2
 · use c; rw [ivi h.le,ivi h.le]
   --> ⊢ ∫ (t : ℝ) in -π..π, (f t - c) ^ 2 ≤ ∫ (t : ℝ) in -π..π, g t ^ 2
   simp only [Complex.norm_real,norm_eq_abs,sq_abs,smul_eq_mul] at this
   --> this : (π - -π)⁻¹ * ∫ (x : ℝ) in -π..π, (f x - c) ^ 2 ≤ (π - -π)⁻¹ * ∫ (x : ℝ) in -π..π, g x ^ 2
   exact le_of_mul_le_mul_left this (inv_pos.2 (by linarith))
 --> n : ℤ  ⊢ ‖fourierCoeffOn h (fun t => ↑(f t - c)) n‖ ^ 2 ≤ ‖fourierCoeffOn h (fun t => ↑(g t)) n‖ ^ 2
 gcongr 1
 --> ⊢ ‖fourierCoeffOn h (fun t => ↑(f t - c)) n‖ ≤ ‖fourierCoeffOn h (fun t => ↑(g t)) n‖
 by_cases e : n=0
 --> e : n = 0
 · have : ∫ t in -π..π, (f t-c)=0 := by
    rw [intervalIntegral.integral_sub (cf.intervalIntegrable _ _) (by simp),intervalIntegral.integral_const]; simp [c]; field_simp; /-> ⊢ (∫ (x : ℝ) in -π..π, f x) * (1 - 1) = 0 -/ ring
   rw [e,fourierCoeffOn_eq_integral]; simp only [neg_zero,fourier_zero,one_smul,intervalIntegral.integral_ofReal,this]; /-> ⊢ ‖(1 / (π - -π)) • ↑0‖ ≤ ‖fourierCoeffOn h (fun t => ↑(g t)) 0‖ -/ simp
 --> e : ¬n = 0
 rw [fourierCoeffOn_of_hasDerivAt h e (fun t _ => ((d t).sub_const c).ofReal_comp) (Continuous.intervalIntegrable (by fun_prop) _ _)]
 --> ⊢ ‖1 / (-2 * ↑π * Complex.I * ↑n) * ((fourier (-n)) ↑(-π) * (↑(f π - c) - ↑(f (-π) - c)) - (↑π - ↑(-π)) * …)‖ ≤ ‖fourierCoeffOn h (fun t => ↑(g t)) n‖
 have : (1:ℝ) ≤ |(n:ℝ)| := by exact_mod_cast Int.one_le_abs e
 simp [p,← two_mul,abs_of_pos pi_pos]
 --> ⊢ |↑n|⁻¹ * (π⁻¹ * 2⁻¹) * (2 * π * …) ≤ ‖fourierCoeffOn h (fun t => ↑(g t)) n‖
 field_simp
 --> ⊢ ‖fourierCoeffOn h (fun t => ↑(g t)) n‖ ≤ |↑n| * ‖fourierCoeffOn h (fun t => ↑(g t)) n‖
 exact le_mul_of_one_le_right (norm_nonneg _) this |>.trans_eq (by ring)
abbrev sm := (iv 0 π).prod (iv (-π) π)
lemma sphereP (F G J : ℝ → ℝ → ℝ) (f : Continuous ↿F) (g : Continuous ↿G) (j : Continuous ↿J) (d : ∀ t x, HasDerivAt (F · x) (G t x) t) (e : ∀ t x, HasDerivAt (F t) (sin t*J t x) x) (p : ∀ t, F t π=F t (-π)) :
 ∃ c, 2*∫ x, sin x.1*(F x.1 x.2-c)^2 ∂sm  ≤  ∫ x, sin x.1*(G x.1 x.2^2+J x.1 x.2^2) ∂sm := by
 have pp := pi_pos
 --> pp : 0 < π
 obtain ⟨m,n,H,C,dm,dH,E,P,q⟩ := splitm (iv (-π) π) (fun _ => 1) (by fun_prop) (by simp) (π+π) (by positivity) (by simp [pp.le]) F G f g d
 --> m n H C : ℝ → ℝ;  dm : ∀ (t : ℝ), HasDerivAt m (n t) t;  dH : ∀ (t : ℝ), HasDerivAt H (2 * C t) t
 --> E : ∀ (t c : ℝ), ∫ (x : ℝ), 1 * (F t x - c) ^ 2 ∂iv (-π) π = H t + (π + π) * (m t - c) ^ 2
 --> P : ∀ (t : ℝ), 0 ≤ H t
 --> q : ∀ (t z : ℝ), (π + π) * n t ^ 2 + 2 * z * C t - z ^ 2 * H t ≤ ∫ (x : ℝ), 1 * G t x ^ 2 ∂iv (-π) π
 simp only [one_mul] at E q
 --> E : ∀ (t c : ℝ), ∫ (x : ℝ), (F t x - c) ^ 2 ∂iv (-π) π = H t + (π + π) * (m t - c) ^ 2
 --> q : ∀ (t z : ℝ), (π + π) * n t ^ 2 + 2 * z * C t - z ^ 2 * H t ≤ ∫ (x : ℝ), G t x ^ 2 ∂iv (-π) π
 have B (t) : H t ≤ sin t^2*∫ x, J t x^2 ∂iv (-π) π := by
  obtain ⟨c,h⟩ := wirt _ _ (e t) (by fun_prop) (p t)
  --> c : ℝ;  h : ∫ (t_1 : ℝ), (F t t_1 - c) ^ 2 ∂iv (-π) π ≤ ∫ (t_1 : ℝ), (sin t * J t t_1) ^ 2 ∂iv (-π) π
  simp only [E,mul_pow,integral_const_mul] at h; /-> h : H t + (π + π) * (m t - c) ^ 2 ≤ sin t ^ 2 * ∫ (a : ℝ), J t a ^ 2 ∂iv (-π) π -/ nlinarith [sq_nonneg (m t-c)]
 have h0 : H 0=0 := le_antisymm (by simpa using B 0) (P _)
 have h1 : H π=0 := le_antisymm (by simpa using B π) (P _)
 use m (π/2)
 --> ⊢ 2 * ∫ (x : ℝ × ℝ), sin x.1 * (F x.1 x.2 - m (π / 2)) ^ 2 ∂sm ≤ …
 rw [integral_prod _ NI,integral_prod _ NI,← integral_const_mul,← sub_nonneg,← integral_sub NI NI]
 --> ⊢ 0 ≤ ∫ (a : ℝ), ∫ (y : ℝ), sin (a, y).1 * (G (a, y).1 (a, y).2 ^ 2 + J (a, y).1 (a, y).2 ^ 2) ∂iv (-π) π - 2 * ∫ (y : ℝ), sin (a, y).1 * (F (a, y).1 (a, y).2 - m (π / 2)) ^ 2 ∂iv (-π) π ∂iv 0 π
 refine sturm (c:=π/2) (l:=2) sin cos (fun t => -sin t^2) (fun t => 1/sin t) _ (by linarith) (by linarith) (by positivity) dm dH q cos (by fun_prop) (by simp) (by simp) (fun t h k z => k (injOn_cos h ⟨by linarith,by linarith⟩ (by simpa))) (by fun_prop) (by fun_prop) (by fun_prop) (fun t h k => ?_) (by simp [h0]) (by simp [h1]) (by simp) (by simp)
 --> t : ℝ;  h : t ∈ Ioo 0 π;  k : cos t ≠ 0  ⊢ (long)
 have s := sin_pos_of_mem_Ioo h
 --> s : 0 < sin t  ⊢ (long)
 refine ⟨s,(hasDerivAt_cos t).congr_deriv ?_,(((hasDerivAt_sin t).fun_pow 2).fun_neg.div (hasDerivAt_cos t) k).congr_deriv ?_,?_⟩
 --> ⊢ -sin t = 1 / sin t - 2 * sin t - cos t ^ 2 / sin t
 · rw [cos_sq']; field_simp; /-> ⊢ -sin t ^ 2 = 1 - sin t ^ 2 * 2 - (1 - sin t ^ 2) -/ ring
 --> ⊢ (-(↑2 * sin t ^ (2 - 1) * cos t) * cos t - -sin t ^ 2 * -sin t) / cos t ^ 2 = -2 * sin t - (-sin t ^ 2 / cos t) ^ 2 / sin t
 · norm_num; /-> ⊢ (-(2 * sin t * cos t * cos t) - sin t ^ 2 * sin t) / cos t ^ 2 = -(2 * sin t) - (-sin t ^ 2 / cos t) ^ 2 / sin t -/ field_simp
 --> ⊢ sin t * ∫ (x : ℝ), G t x ^ 2 ∂iv (-π) π + 1 / sin t * H t - 2 * sin t * (H t + (π + π) * (m t - m (π / 2)) ^ 2) ≤ ∫ (y : ℝ), sin (t, y).1 * (G (t, y).1 (t, y).2 ^ 2 + J (t, y).1 (t, y).2 ^ 2) ∂iv (-π) π - 2 * ∫ (y : ℝ), sin (t, y).1 * (F (t, y).1 (t, y).2 - m (π / 2)) ^ 2 ∂iv (-π) π
 simp only [integral_const_mul,E]; rw [integral_add NI NI]
 --> ⊢ … ≤ sin t * (∫ (a : ℝ), G t a ^ 2 ∂iv (-π) π + ∫ (a : ℝ), J t a ^ 2 ∂iv (-π) π) - 2 * (sin t * (H t + (π + π) * (m t - m (π / 2)) ^ 2))
 have : 1/sin t*H t ≤ sin t*∫ x, J t x^2 ∂iv (-π) π := by have := B t; field_simp; /-> this : H t ≤ sin t ^ 2 * ∫ (x : ℝ), J t x ^ 2 ∂iv (-π) π  ⊢ H t ≤ sin t ^ 2 * ∫ (x : ℝ), J t x ^ 2 ∂iv (-π) π -/ linarith
 linarith
lemma smM : ∫ x, sin x.1 ∂sm=4*π := by
 rw [integral_prod _ NI,ivi pi_pos.le]; simp [pi_pos.le]; /-> ⊢ (π + π) * (1 + 1) = 4 * π -/ ring
lemma radial (L : ℝ) (hL : 2<L) (F G : ℝ → ℝ×ℝ → ℝ) (W : ℝ → ℝ) (f : Continuous ↿F) (g : Continuous ↿G) (cw : Continuous W) (d : ∀ t x, HasDerivAt (F · x) (G t x) t) (B : ∀ t, ∃ c, 2*∫ x, sin x.1*(F t x-c)^2 ∂sm ≤ t^2*W t) :
 ∃ c, 0 ≤ ∫ t, t^2/exp t^2*((∫ x, sin x.1*G t x^2 ∂sm)+W t-3/4*∫ x, sin x.1*(F t x-c)^2 ∂sm) ∂iv 0 L := by
 have pp := pi_pos
 --> pp : 0 < π
 obtain ⟨m,n,H,C,dm,dH,E,P,q⟩ := splitm sm (fun x => sin x.1) (by fun_prop) (Measure.quasiMeasurePreserving_fst.ae ((ae_restrict_mem measurableSet_Ioo).mono fun t h => (sin_pos_of_mem_Ioo h).le)) _ (by positivity) smM F G f g d
 --> m n H C : ℝ → ℝ;  dm : ∀ (t : ℝ), HasDerivAt m (n t) t;  dH : ∀ (t : ℝ), HasDerivAt H (2 * C t) t
 --> E : ∀ (t c : ℝ), ∫ (x : ℝ × ℝ), sin x.1 * (F t x - c) ^ 2 ∂sm = H t + 4 * π * (m t - c) ^ 2
 --> P : ∀ (t : ℝ), 0 ≤ H t
 --> q : ∀ (t z : ℝ), 4 * π * n t ^ 2 + 2 * z * C t - z ^ 2 * H t ≤ ∫ (x : ℝ × ℝ), sin x.1 * G t x ^ 2 ∂sm
 use m 2
 --> ⊢ 0 ≤ ∫ (t : ℝ), t ^ 2 / rexp t ^ 2 * (… - 3 / 4 * ∫ (x : ℝ × ℝ), sin x.1 * (F t x - m 2) ^ 2 ∂sm) ∂iv 0 L
 refine sturm (c:=2) (l:=3/4) (fun t => t^2/exp t^2) (fun t => (t+t^2/2)/exp t^2) (fun t => t^3/2/exp t^2) (fun t => 2/exp t^2) _ two_pos hL (by positivity) dm dH q (·-2) (by fun_prop) (by simp) (by simp) (fun t _ => sub_ne_zero.2) (by fun_prop (disch:=simp)) (by fun_prop (disch:=simp)) (Continuous.mul (by fun_prop (disch:=simp)) (by fun_prop)) (fun t h k => ?_) (by simp) (mul_nonneg (by positivity) (P _)) (by simp) (div_nonneg (by positivity) (by linarith))
 --> t : ℝ;  h : t ∈ Ioo 0 L;  k : t - 2 ≠ 0  ⊢ (long)
 have s := h.1
 --> s : 0 < t  ⊢ (long)
 have de := (hasDerivAt_exp t).fun_pow 2
 --> de : HasDerivAt (fun i => rexp i ^ 2) (↑2 * rexp t ^ (2 - 1) * rexp t) t  ⊢ (long)
 refine ⟨by positivity,(((hasDerivAt_id' t).fun_add ((hasDerivAt_pow 2 t).div_const 2)).div de (by simp)).congr_deriv ?_,((((hasDerivAt_pow 3 t).div_const 2).fun_div de (by simp)).div ((hasDerivAt_id' t).sub_const 2) k).congr_deriv ?_,?_⟩
 --> ⊢ ((1 + ↑2 * t ^ (2 - 1) / 2) * rexp t ^ 2 - (t + t ^ 2 / 2) * (↑2 * rexp t ^ (2 - 1) * rexp t)) / (rexp t ^ 2) ^ 2 = 2 / rexp t ^ 2 - 3 / 4 * (t ^ 2 / rexp t ^ 2) - ((t + t ^ 2 / 2) / rexp t ^ 2) ^ 2 / (t ^ 2 / rexp t ^ 2)
 · norm_num; field_simp; /-> ⊢ 2 ^ 2 * (1 + t - t * (2 + t)) * 4 = 2 ^ 2 * (2 * 4 - t ^ 2 * 3) - (2 + t) ^ 2 * 4 -/ ring
 --> ⊢ ((↑3 * t ^ (3 - 1) / 2 * rexp t ^ 2 - t ^ 3 / 2 * (↑2 * rexp t ^ (2 - 1) * rexp t)) / (rexp t ^ 2) ^ 2 * (t - 2) - t ^ 3 / 2 / rexp t ^ 2 * 1) / (t - 2) ^ 2 = -(3 / 4) * (t ^ 2 / rexp t ^ 2) - (t ^ 3 / 2 / rexp t ^ 2 / (t - 2)) ^ 2 / (t ^ 2 / rexp t ^ 2)
 · norm_num; field_simp; /-> ⊢ 2 * ((3 - t * 2) * (t - 2) - t) * 4 = -(3 * 2 ^ 2 * (t - 2) ^ 2) - t ^ 2 * 4 -/ ring
 --> ⊢ t ^ 2 / rexp t ^ 2 * … + 2 / rexp t ^ 2 * H t - 3 / 4 * (t ^ 2 / rexp t ^ 2) * (H t + 4 * π * (m t - m 2) ^ 2) ≤ t ^ 2 / rexp t ^ 2 * (∫ (x : ℝ × ℝ), sin x.1 * G t x ^ 2 ∂sm + W t - …)
 obtain ⟨c,b⟩ := B t
 --> c : ℝ;  b : 2 * ∫ (x : ℝ × ℝ), sin x.1 * (F t x - c) ^ 2 ∂sm ≤ t ^ 2 * W t
 rw [E] at b ⊢
 --> b : 2 * (H t + 4 * π * (m t - c) ^ 2) ≤ t ^ 2 * W t
 --> ⊢ … ≤ t ^ 2 / rexp t ^ 2 * (… - 3 / 4 * (H t + 4 * π * (m t - m 2) ^ 2))
 have : 2*H t ≤ t^2*W t := by nlinarith [sq_nonneg (m t-c)]
 linear_combination (1/exp t^2)*this
def ee (k : Fin 3) : Space := EuclideanSpace.single k 1
def vec (a b c : ℝ) : Space := a•ee 0+b•ee 1+c•ee 2
def om (x : ℝ×ℝ) := vec (cos x.1) (sin x.1*cos x.2) (sin x.1*sin x.2)
@[fun_prop] lemma com : Continuous om := by unfold om vec; fun_prop
lemma nsq (x : Space) : ‖x‖^2=x 0^2+x 1^2+x 2^2 := by simp [EuclideanSpace.norm_sq_eq,Fin.sum_univ_three]
lemma nom (x) : ‖om x‖=1 := by
 rw [← sq_eq_sq₀ (norm_nonneg _) zero_le_one,nsq]; simp [om,vec,ee,mul_pow,cos_sq']; ring
def e3 (T : Type) [MeasurableSpace T] : T×T×T ≃ᵐ (Fin 3 → T) :=
 ((MeasurableEquiv.piFinSuccAbove (fun _ => T) 0).trans ((MeasurableEquiv.refl T).prodCongr MeasurableEquiv.finTwoArrow)).symm
lemma e3a {T : Type} [MeasurableSpace T] (p) : e3 T p=![p.1,p.2.1,p.2.2] := by
 apply (e3 T).symm.injective; rw [MeasurableEquiv.symm_apply_apply]; /-> ⊢ p = (e3 T).symm ![p.1, p.2.1, p.2.2] -/ rfl
lemma m3 {T : Type} [MeasurableSpace T] (μ : Measure T) [SigmaFinite μ] : MeasurePreserving (e3 T) (μ.prod (μ.prod μ)) (Measure.pi fun _ => μ) :=
 MeasurePreserving.symm _ (((MeasurePreserving.id μ).prod (measurePreserving_finTwoArrow μ)).comp (measurePreserving_piFinSuccAbove (fun _ : Fin 3 => μ) 0))
lemma pol (f : ℝ×ℝ → ENNReal) (m : Measurable f) : ∫⁻ x, ∫⁻ y, f (x,y) = ∫⁻ r in Ioi 0, ∫⁻ t in Ioo (-π) π, .ofReal r*f (r*cos t,r*sin t) := …  -- left out, as it's much like another proof
lemma sphL (f : Space → ENNReal) (m : Measurable f) : ∫⁻ x, f x=∫⁻ p, .ofReal (p.1^2*sin p.2.1)*f (p.1•om p.2) ∂(volume.restrict (Ioi (0:ℝ))).prod sm := by
 have h := (PiLp.volume_preserving_toLp (Fin 3)).comp (m3 volume)
 --> h : MeasurePreserving (WithLp.toLp 2 ∘ ⇑(e3 ℝ)) (volume.prod (volume.prod volume)) volume
 have e (p) : (WithLp.toLp 2 ∘ e3 ℝ) p=vec p.1 p.2.1 p.2.2 := by ext i; /-> i : Fin 3  ⊢ ((WithLp.toLp 2 ∘ ⇑(e3 ℝ)) p).ofLp i = (vec p.1 p.2.1 p.2.2).ofLp i -/ fin_cases i <;> simp [e3a,vec,ee]
 rw [← h.lintegral_comp m]; simp only [e]
 --> ⊢ ∫⁻ (a : ℝ × ℝ × ℝ), f (vec a.1 a.2.1 a.2.2) ∂volume.prod (volume.prod volume) = …
 let g (p : ℝ×ℝ) := ∫⁻ t in Ioo (-π) π, .ofReal p.2*f (vec p.1 (p.2*cos t) (p.2*sin t))
 have g0 (a b) (h : b ≤ 0) : g (a,b)=0 := by simp [g,ENNReal.ofReal_of_nonpos h]
 have k (a) : ∫⁻ p, f (vec a p.1 p.2) ∂(volume.prod volume)=∫⁻ r, g (a,r) := by
  rw [lintegral_prod _ (by unfold vec; fun_prop),pol (fun p => f (vec a p.1 p.2)) (by unfold vec; /-> ⊢ Measurable fun p => f (a • ee 0 + p.1 • ee 1 + p.2 • ee 2) -/ fun_prop)]
  --> ⊢ ∫⁻ (r : ℝ) in Ioi 0, ∫⁻ (t : ℝ) in Ioo (-π) π, ENNReal.ofReal r * f (vec a (r * cos t, r * sin t).1 (r * cos t, r * sin t).2) = ∫⁻ (r : ℝ), g (a, r)
  exact setLIntegral_eq_of_support_subset fun r h => not_le.1 fun z => h (g0 a r z)
 rw [lintegral_prod _ (by unfold vec; fun_prop)]; simp only [k]
 --> ⊢ ∫⁻ (x : ℝ) (r : ℝ), g (x, r) = …
 rw [pol g (Measurable.lintegral_prod_right (by unfold vec; fun_prop)),lintegral_prod _ (by fun_prop)]
 --> ⊢ ∫⁻ (r : ℝ) in Ioi 0, ∫⁻ (t : ℝ) in Ioo (-π) π, ENNReal.ofReal r * g (r * cos t, r * sin t) = ∫⁻ (x : ℝ) in Ioi 0, ∫⁻ (y : ℝ × ℝ), ENNReal.ofReal ((x, y).1 ^ 2 * sin (x, y).2.1) * f ((x, y).1 • om (x, y).2) ∂sm
 refine setLIntegral_congr_fun measurableSet_Ioi fun r (hr : 0<r) => ?_
 --> r : ℝ;  hr : 0 < r
 --> ⊢ … = ∫⁻ (y : ℝ × ℝ), ENNReal.ofReal ((r, y).1 ^ 2 * sin (r, y).2.1) * f ((r, y).1 • om (r, y).2) ∂sm
 rw [lintegral_prod _ (by fun_prop),← Ioc_union_Ioo_eq_Ioo (neg_nonpos.2 pi_pos.le) pi_pos,lintegral_union measurableSet_Ioo (by rw [Set.disjoint_left]; grind),setLIntegral_eq_zero measurableSet_Ioc (fun t h => by simp [g0 _ _ (mul_nonpos_of_nonneg_of_nonpos hr.le (sin_nonpos_of_nonpos_of_neg_pi_le h.2 h.1.le))]),zero_add]
 --> ⊢ ∫⁻ (a : ℝ) in Ioo 0 π, ENNReal.ofReal r * g (r * cos a, r * sin a) = ∫⁻ (x : ℝ), ∫⁻ (y : ℝ), ENNReal.ofReal ((r, x, y).1 ^ 2 * sin (r, x, y).2.1) * f ((r, x, y).1 • om (r, x, y).2) ∂iv (-π) π ∂iv 0 π
 refine lintegral_congr fun t => ?_
 --> t : ℝ
 --> ⊢ ENNReal.ofReal r * g (r * cos t, r * sin t) = ∫⁻ (y : ℝ), ENNReal.ofReal ((r, t, y).1 ^ 2 * sin (r, t, y).2.1) * f ((r, t, y).1 • om (r, t, y).2) ∂iv (-π) π
 rw [← lintegral_const_mul' _ _ ENNReal.ofReal_ne_top]
 --> ⊢ ∫⁻ (a : ℝ) in Ioo (-π) π, ENNReal.ofReal r * (ENNReal.ofReal (r * cos t, r * sin t).2 * f (vec (r * cos t, r * sin t).1 ((r * cos t, r * sin t).2 * cos a) ((r * cos t, r * sin t).2 * sin a))) = …
 refine lintegral_congr fun u => ?_
 --> u : ℝ
 --> ⊢ ENNReal.ofReal r * (… * f (vec (r * cos t, r * sin t).1 ((r * cos t, r * sin t).2 * cos u) ((r * cos t, r * sin t).2 * sin u))) = ENNReal.ofReal ((r, t, u).1 ^ 2 * sin (r, t, u).2.1) * f ((r, t, u).1 • om (r, t, u).2)
 rw [← mul_assoc,← ENNReal.ofReal_mul hr.le]; congr 2
 --> ⊢ r * (r * cos t, r * sin t).2 = (r, t, u).1 ^ 2 * sin (r, t, u).2.1
 · ring
 --> ⊢ vec (r * cos t, r * sin t).1 ((r * cos t, r * sin t).2 * cos u) ((r * cos t, r * sin t).2 * sin u) = (r, t, u).1 • om (r, t, u).2
 · simp only [om,vec]; /-> ⊢ (r * cos t) • ee 0 + (r * sin t * cos u) • ee 1 + (r * sin t * sin u) • ee 2 = r • (cos t • ee 0 + (sin t * cos u) • ee 1 + (sin t * sin u) • ee 2) -/ module
abbrev bl (L : ℝ) : Measure Space := volume.restrict (Metric.closedBall 0 L)
instance (L) : Nice (bl L) := nice _ (isCompact_closedBall _ _)
lemma sph (L : ℝ) (f : Space → ℝ) (m : Measurable f) (F : ℝ → ℝ×ℝ → ℝ) (c : Continuous ↿F) (e : ∀ r x, 0<r → r^2*sin x.1*f (r•om x)=F r x) : HI (bl L) f (∫ r, ∫ x, F r x ∂sm ∂iv 0 L) := by
 let ν := (volume.restrict (Ioi (0:ℝ))).prod sm
 have v : (volume : Measure Space)=(ν.withDensity fun p => (p.1^2*sin p.2.1).toNNReal).map fun p => p.1•om p.2 := by
  refine Measure.ext_of_lintegral _ fun f m => ?_
  --> m✝ : Measurable f✝;  e : ∀ (r : ℝ) (x : ℝ × ℝ), 0 < r → r ^ 2 * sin x.1 * f✝ (r • om x) = F r x
  --> f : Space → ENNReal  ⊢ ∫⁻ (a : Space), f a = ∫⁻ (a : Space), f a ∂…
  rw [lintegral_map m (by fun_prop),lintegral_withDensity_eq_lintegral_mul _ (by fun_prop) (by fun_prop),sphL f m]; /-> ⊢ ∫⁻ (p : ℝ × ℝ × ℝ), ENNReal.ofReal (p.1 ^ 2 * sin p.2.1) * f (p.1 • om p.2) ∂(volume.restrict (Ioi 0)).prod sm = ∫⁻ (a : ℝ × ℝ × ℝ), ((fun p => ↑(p.1 ^ 2 * sin p.2.1).toNNReal) * fun a => f (a.1 • om a.2)) a ∂ν -/ rfl
 let g := (Metric.closedBall 0 L).indicator f
 have mg : Measurable g := m.indicator measurableSet_closedBall
 have ms : MeasurableSet (Iic L ×ˢ (univ : Set (ℝ×ℝ))) := measurableSet_Iic.prod .univ
 have a : (fun p => (p.1^2*sin p.2.1).toNNReal•g (p.1•om p.2)) =ᵐ[ν] (Iic L ×ˢ univ).indicator ↿F := by
  simp only [ν,sm,iv,Measure.prod_restrict]
  --> ⊢ … =ᵐ[(volume.prod (volume.prod volume)).restrict (Ioi 0 ×ˢ Ioo 0 π ×ˢ Ioo (-π) π)] (Iic L ×ˢ univ).indicator ↿F
  filter_upwards [ae_restrict_mem (measurableSet_Ioi.prod (measurableSet_Ioo.prod measurableSet_Ioo))] with p ⟨(h : 0<p.1),k,_⟩
  --> p : ℝ × ℝ × ℝ;  h : 0 < p.1;  k : p.2.1 ∈ Ioo 0 π;  right✝ : p.2.2 ∈ Ioo (-π) π
  --> ⊢ (p.1 ^ 2 * sin p.2.1).toNNReal • g (p.1 • om p.2) = (Iic L ×ˢ univ).indicator (↿F) p
  have := sin_pos_of_mem_Ioo k
  --> this : 0 < sin p.2.1
  rw [NNReal.smul_def,coe_toNNReal _ (by positivity)]
  --> ⊢ (p.1 ^ 2 * sin p.2.1) • g (p.1 • om p.2) = (Iic L ×ˢ univ).indicator (↿F) p
  simp [g,indicator,norm_smul,nom,abs_of_pos h,e _ _ h]; /-> ⊢ (if p.1 ≤ L then F p.1 p.2 else 0) = if p.1 ≤ L then ↿F p else 0 -/ rfl
 have r : ν.restrict (Iic L ×ˢ univ)=(iv 0 L).prod sm := by
  rw [← Measure.prod_restrict,Measure.restrict_univ,Measure.restrict_restrict measurableSet_Iic,Iic_inter_Ioi,← Measure.restrict_congr_set Ioo_ae_eq_Ioc]
 constructor
 --> ⊢ Integrable f (bl L)
 · apply (integrable_indicator_iff measurableSet_closedBall).1
   --> ⊢ Integrable ((Metric.closedBall 0 L).indicator f) volume
   rw [v,integrable_map_measure mg.aestronglyMeasurable (by fun_prop),integrable_withDensity_iff_integrable_smul (by fun_prop)]
   --> ⊢ Integrable (fun x => (x.1 ^ 2 * sin x.2.1).toNNReal • (g ∘ fun p => p.1 • om p.2) x) ν
   refine Integrable.congr ?_ a.symm
   --> ⊢ Integrable ((Iic L ×ˢ univ).indicator ↿F) ν
   rw [integrable_indicator_iff ms,IntegrableOn,r]; /-> ⊢ Integrable (↿F) ((iv 0 L).prod sm) -/ exact ni c
 --> ⊢ ∫ (x : Space), f x ∂bl L = ∫ (r : ℝ), ∫ (x : ℝ × ℝ), F r x ∂sm ∂iv 0 L
 · rw [← integral_indicator measurableSet_closedBall,v,integral_map (by fun_prop) mg.aestronglyMeasurable,integral_withDensity_eq_integral_smul (by fun_prop),integral_congr_ae a,integral_indicator ms,r,integral_prod _ (ni c)]; /-> ⊢ ∫ (x : ℝ), ∫ (y : ℝ × ℝ), ↿F (x, y) ∂sm ∂iv 0 L = ∫ (r : ℝ), ∫ (x : ℝ × ℝ), F r x ∂sm ∂iv 0 L -/ rfl
def he (f : Space → ℝ) (x : Space) := (∑ k, fderiv ℝ f x (ee k)^2)-2*‖x‖⁻¹*f x^2+f x^2/4
lemma hyd0 (L : ℝ) (hL : 2<L) (f : Space → ℝ) (s : ContDiff ℝ 1 f) (z : ∀ x, L ≤ ‖x‖ → f x=0) : ∃ c v, 0 ≤ v ∧ HI (bl L) (fun x => he f x+3/4*(f x^2-(f x-c*exp (-‖x‖))^2)) v := by
 have cf := s.continuous
 --> cf : Continuous f
 have cd := s.continuous_fderiv one_ne_zero
 --> cd : Continuous (fderiv ℝ f)
 have df (x) := (s.differentiable one_ne_zero x).hasFDerivAt
 --> df : ∀ (x : Space), HasFDerivAt f (fderiv ℝ f x) x
 unfold he
 --> ⊢ ∃ c v, 0 ≤ v ∧ HI (bl L) (fun x => ∑ k, (fderiv ℝ f x) (ee k) ^ 2 - 2 * ‖x‖⁻¹ * f x ^ 2 + f x ^ 2 / 4 + …) v
 generalize fderiv ℝ f=D at *
 --> D : Space → Space →L[ℝ] ℝ;  cd : Continuous D;  df : ∀ (x : Space), HasFDerivAt f (D x) x
 --> ⊢ ∃ c v, 0 ≤ v ∧ HI (bl L) (fun x => ∑ k, (D x) (ee k) ^ 2 - 2 * ‖x‖⁻¹ * f x ^ 2 + f x ^ 2 / 4 + …) v
 let u (r : ℝ) x := f (r•om x)
 let a (r : ℝ) x := D (r•om x) (om x)
 let b (r : ℝ) (x : ℝ×ℝ) := exp r*D (r•om x) (vec (-sin x.1) (cos x.1*cos x.2) (cos x.1*sin x.2))
 let j (r : ℝ) (x : ℝ×ℝ) := exp r*D (r•om x) (vec 0 (-sin x.2) (cos x.2))
 have du (r x) : HasDerivAt (u · x) (a r x) r := ((df _).comp_hasDerivAt r ((hasDerivAt_id' r).smul_const (om x))).congr_deriv (by simp [a])
 have dv {p q w : ℝ → ℝ} {p' q' w' t} (r : ℝ) (h : HasDerivAt p p' t) (k : HasDerivAt q q' t) (l : HasDerivAt w w' t) : HasDerivAt (fun t => exp r*f (r•vec (p t) (q t) (w t))) (exp r*D (r•vec (p t) (q t) (w t)) (r•vec p' q' w')) t := ((df _).comp_hasDerivAt t ((((h.smul_const (ee 0)).add (k.smul_const (ee 1))).add (l.smul_const (ee 2))).const_smul r)).const_mul _
 have cu : Continuous ↿u := by unfold u; /-> ⊢ Continuous ↿fun r x => f (r • om x) -/ fun_prop
 have ca : Continuous ↿a := by unfold a; /-> ⊢ Continuous ↿fun r x => (D (r • om x)) (om x) -/ fun_prop
 obtain ⟨c,h⟩ := radial L hL (fun r x => exp r*u r x) (fun r x => exp r*u r x+exp r*a r x) (fun r => ∫ x, sin x.1*(b r x^2+j r x^2) ∂sm) (by fun_prop) (by fun_prop) (by unfold b j vec; fun_prop) (fun r x => (hasDerivAt_exp r).mul (du r x)) (fun r => by
  --> r : ℝ
  --> ⊢ ∃ c, 2 * ∫ (x : ℝ × ℝ), sin x.1 * (rexp r * u r x - c) ^ 2 ∂sm ≤ r ^ 2 * ∫ (x : ℝ × ℝ), sin x.1 * (b r x ^ 2 + j r x ^ 2) ∂sm
  obtain ⟨c,h⟩ := sphereP (fun t x => exp r*u r (t,x)) (fun t x => r*b r (t,x)) (fun t x => r*j r (t,x)) (by fun_prop) (by unfold b vec; fun_prop) (by unfold j vec; /-> ⊢ Continuous ↿fun t x => r * (rexp r * (D (r • om (t, x))) (0 • ee 0 + -sin (t, x).2 • ee 1 + cos (t, x).2 • ee 2)) -/ fun_prop)
   (fun t x => (dv r (hasDerivAt_cos t) ((hasDerivAt_sin t).mul_const (cos x)) ((hasDerivAt_sin t).mul_const (sin x))).congr_deriv (by simp [b,om]; /-> t x : ℝ  ⊢ rexp r * (r * (D (r • vec (cos t) (sin t * cos x) (sin t * sin x))) (vec (-sin t) (cos t * cos x) (cos t * sin x))) = r * (rexp r * (D (r • vec (cos t) (sin t * cos x) (sin t * sin x))) (vec (-sin t) (cos t * cos x) (cos t * sin x))) -/ ring))
   (fun t x => (dv r (hasDerivAt_const x (cos t)) ((hasDerivAt_cos x).const_mul (sin t)) ((hasDerivAt_sin x).const_mul (sin t))).congr_deriv (by simp [j,om,vec]; ring)) (by simp [u,om])
  --> c : ℝ
  --> h : 2 * ∫ (x : ℝ × ℝ), sin x.1 * (rexp r * u r (x.1, x.2) - c) ^ 2 ∂sm ≤ ∫ (x : ℝ × ℝ), sin x.1 * ((r * b r (x.1, x.2)) ^ 2 + (r * j r (x.1, x.2)) ^ 2) ∂sm
  refine ⟨c,h.trans_eq ?_⟩
  --> ⊢ ∫ (x : ℝ × ℝ), sin x.1 * ((r * b r (x.1, x.2)) ^ 2 + (r * j r (x.1, x.2)) ^ 2) ∂sm = …
  rw [← integral_const_mul]; congr 1; ext x; /-> x : ℝ × ℝ  ⊢ sin x.1 * ((r * b r (x.1, x.2)) ^ 2 + (r * j r (x.1, x.2)) ^ 2) = r ^ 2 * (sin x.1 * (b r x ^ 2 + j r x ^ 2)) -/ ring)
 --> c : ℝ
 --> h : 0 ≤ ∫ (t : ℝ), t ^ 2 / rexp t ^ 2 * (∫ (x : ℝ × ℝ), sin x.1 * (rexp t * u t x + rexp t * a t x) ^ 2 ∂sm + ∫ (x : ℝ × ℝ), sin x.1 * (b t x ^ 2 + j t x ^ 2) ∂sm - 3 / 4 * ∫ (x : ℝ × ℝ), sin x.1 * (rexp t * u t x - c) ^ 2 ∂sm) ∂iv 0 L
 let T r (x : ℝ×ℝ) := sin x.1*(2*r*u r x^2+r^2*(2*u r x*a r x))
 have t0 : ∫ r, ∫ x, T r x ∂sm ∂iv 0 L=0 := by
  rw [integral_integral_swap (ni (by unfold T; /-> ⊢ Continuous (Function.uncurry fun r x => sin x.1 * (2 * r * u r x ^ 2 + r ^ 2 * (2 * u r x * a r x))) -/ fun_prop))]
  --> ⊢ ∫ (y : ℝ × ℝ), ∫ (x : ℝ), T x y ∂iv 0 L ∂sm = 0
  refine integral_eq_zero_of_ae (.of_forall fun x => ?_)
  --> x : ℝ × ℝ  ⊢ (fun y => ∫ (x : ℝ), T x y ∂iv 0 L) x = 0 x
  dsimp only
  --> ⊢ ∫ (x_1 : ℝ), T x_1 x ∂iv 0 L = 0 x
  rw [ivi (by linarith),intervalIntegral.integral_eq_sub_of_hasDerivAt (f:=fun r => sin x.1*(r^2*u r x^2)) (fun r _ => (((hasDerivAt_pow 2 r).mul ((du r x).fun_pow 2)).const_mul _).congr_deriv (by simp [T])) (Continuous.intervalIntegrable (by fun_prop) _ _)]
  --> ⊢ sin x.1 * (L ^ 2 * u L x ^ 2) - sin x.1 * (0 ^ 2 * u 0 x ^ 2) = 0 x
  simp [u,z (L•om x) (by simp [norm_smul,nom,le_abs_self])]
 let U r (x : ℝ×ℝ) := r^2/exp r^2*(sin x.1*(exp r*u r x+exp r*a r x)^2+sin x.1*(b r x^2+j r x^2)-3/4*(sin x.1*(exp r*u r x-c)^2))
 have cU : Continuous ↿U := Continuous.mul (by fun_prop (disch:=simp)) (by unfold b j vec; /-> ⊢ Continuous fun p => sin p.2.1 * (rexp p.1 * u p.1 p.2 + rexp p.1 * a p.1 p.2) ^ 2 + sin p.2.1 * ((rexp p.1 * (D (p.1 • om p.2)) (-sin p.2.1 • ee 0 + (cos p.2.1 * cos p.2.2) • ee 1 + (cos p.2.1 * sin p.2.2) • ee 2)) ^ 2 + (rexp p.1 * (D (p.1 • om p.2)) (0 • ee 0 + -sin p.2.2 • ee 1 + cos p.2.2 • ee 2)) ^ 2) - 3 / 4 * (sin p.2.1 * (rexp p.1 * u p.1 p.2 - c) ^ 2) -/ fun_prop)
 have cT : Continuous ↿T := by unfold T; /-> ⊢ Continuous ↿fun r x => sin x.1 * (2 * r * u r x ^ 2 + r ^ 2 * (2 * u r x * a r x)) -/ fun_prop
 refine ⟨c,_,?_,sph L _ (by fun_prop) (fun r x => U r x-T r x) (cU.sub cT) fun r x p => ?_⟩
 --> ⊢ 0 ≤ ∫ (r : ℝ), ∫ (x : ℝ × ℝ), U r x - T r x ∂sm ∂iv 0 L
 · have := integral_integral_sub (μ:=iv 0 L) (ν:=sm) (ni cU) (ni cT)
   --> this : ∫ (x : ℝ), ∫ (y : ℝ × ℝ), ↿U (x, y) - ↿T (x, y) ∂sm ∂iv 0 L = ∫ (x : ℝ), ∫ (y : ℝ × ℝ), ↿U (x, y) ∂sm ∂iv 0 L - ∫ (x : ℝ), ∫ (y : ℝ × ℝ), ↿T (x, y) ∂sm ∂iv 0 L
   refine h.trans_eq (Eq.trans ?_ this.symm)
   --> ⊢ ∫ (t : ℝ), t ^ 2 / rexp t ^ 2 * (∫ (x : ℝ × ℝ), sin x.1 * (rexp t * u t x + rexp t * a t x) ^ 2 ∂sm + ∫ (x : ℝ × ℝ), sin x.1 * (b t x ^ 2 + j t x ^ 2) ∂sm - 3 / 4 * ∫ (x : ℝ × ℝ), sin x.1 * (rexp t * u t x - c) ^ 2 ∂sm) ∂iv 0 L = ∫ (x : ℝ), ∫ (y : ℝ × ℝ), ↿U (x, y) ∂sm ∂iv 0 L - ∫ (x : ℝ), ∫ (y : ℝ × ℝ), ↿T (x, y) ∂sm ∂iv 0 L
   change _=(∫ r, ∫ x, U r x ∂sm ∂iv 0 L)-∫ r, ∫ x, T r x ∂sm ∂iv 0 L
   --> ⊢ … = ∫ (r : ℝ), ∫ (x : ℝ × ℝ), U r x ∂sm ∂iv 0 L - ∫ (r : ℝ), ∫ (x : ℝ × ℝ), T r x ∂sm ∂iv 0 L
   rw [t0,sub_zero]; congr 1; ext r; unfold U
   --> r : ℝ
   --> ⊢ r ^ 2 / rexp r ^ 2 * (∫ (x : ℝ × ℝ), sin x.1 * (rexp r * u r x + rexp r * a r x) ^ 2 ∂sm + ∫ (x : ℝ × ℝ), sin x.1 * (b r x ^ 2 + j r x ^ 2) ∂sm - 3 / 4 * ∫ (x : ℝ × ℝ), sin x.1 * (rexp r * u r x - c) ^ 2 ∂sm) = ∫ (x : ℝ × ℝ), r ^ 2 / rexp r ^ 2 * (sin x.1 * (rexp r * u r x + rexp r * a r x) ^ 2 + sin x.1 * (b r x ^ 2 + j r x ^ 2) - 3 / 4 * (sin x.1 * (rexp r * u r x - c) ^ 2)) ∂sm
   rw [integral_const_mul,integral_sub,integral_add,integral_const_mul]
   --> ⊢ Integrable (fun a_1 => sin a_1.1 * (rexp r * u r a_1 + rexp r * a r a_1) ^ 2) sm
   all_goals apply ni; (try simp only [b,j,vec]); fun_prop
 --> r : ℝ;  x : ℝ × ℝ;  p : 0 < r
 --> ⊢ r ^ 2 * sin x.1 * (∑ k, (D (r • om x)) (ee k) ^ 2 - 2 * ‖r • om x‖⁻¹ * f (r • om x) ^ 2 + f (r • om x) ^ 2 / 4 + 3 / 4 * (f (r • om x) ^ 2 - (f (r • om x) - c * rexp (-‖r • om x‖)) ^ 2)) = U r x - T r x
 · have e : ∑ k, D (r•om x) (ee k)^2=a r x^2+(b r x/exp r)^2+(j r x/exp r)^2 := by
    simp only [a,b,j]; generalize D (r•om x)=d
    --> d : Space →L[ℝ] ℝ
    --> ⊢ ∑ k, d (ee k) ^ 2 = d (om x) ^ 2 + (rexp r * d (vec (-sin x.1) (cos x.1 * cos x.2) (cos x.1 * sin x.2)) / rexp r) ^ 2 + (rexp r * d (vec 0 (-sin x.2) (cos x.2)) / rexp r) ^ 2
    simp [om,vec,Fin.sum_univ_three]
    --> ⊢ d (ee 0) ^ 2 + d (ee 1) ^ 2 + d (ee 2) ^ 2 = (cos x.1 * d (ee 0) + sin x.1 * cos x.2 * d (ee 1) + sin x.1 * sin x.2 * d (ee 2)) ^ 2 + (-(sin x.1 * d (ee 0)) + cos x.1 * cos x.2 * d (ee 1) + cos x.1 * sin x.2 * d (ee 2)) ^ 2 + (-(sin x.2 * d (ee 1)) + cos x.2 * d (ee 2)) ^ 2
    have := sin_sq_add_cos_sq x.1; have := sin_sq_add_cos_sq x.2
    --> this✝ : sin x.1 ^ 2 + cos x.1 ^ 2 = 1;  this : sin x.2 ^ 2 + cos x.2 ^ 2 = 1
    ring_nf; simp only [cos_sq']; ring
   simp only [e,norm_smul,nom,norm_of_nonneg p.le,mul_one,exp_neg,U,T,u]; field_simp; /-> ⊢ sin x.1 * ((r * (a r x ^ 2 * rexp r ^ 2 + b r x ^ 2 + j r x ^ 2) - rexp r ^ 2 * 2 * f (r • om x) ^ 2) * 4 + r * rexp r ^ 2 * f (r • om x) ^ 2 + r * 3 * (rexp r ^ 2 * f (r • om x) ^ 2 - (rexp r * f (r • om x) - c) ^ 2)) = sin x.1 * (r * (4 * (rexp r ^ 2 * (f (r • om x) + a r x) ^ 2 + (b r x ^ 2 + j r x ^ 2)) - 3 * (rexp r * f (r • om x) - c) ^ 2) - rexp r ^ 2 * 2 * f (r • om x) * 4 * (f (r • om x) + r * a r x)) -/ ring
lemma hyd (L : ℝ) (hL : 2<L) : ∃ g : Space → ℝ, Continuous g ∧ ∫ x, g x^2 ∂bl L=1 ∧ ∀ f, ContDiff ℝ 1 f → (∀ x, L ≤ ‖x‖ → f x=0) → -(3/4)*(∫ x, g x*f x ∂bl L)^2 ≤ ∫ x, he f x ∂bl L := by
 have p : 0<∫ x, exp (-‖x‖)^2 ∂bl L := by
  rw [integral_pos_iff_support_of_nonneg (fun x => sq_nonneg _) (ni (continuous_norm.neg.rexp.pow 2))]
  --> ⊢ 0 < (bl L) (Function.support fun x => rexp (-‖x‖) ^ 2)
  simpa [Function.support] using Metric.measure_closedBall_pos volume (0:Space) (show 0<L by linarith)
 obtain ⟨n,pn,en⟩ : ∃ n:ℝ, 0<n ∧ n^2=∫ x, exp (-‖x‖)^2 ∂bl L := ⟨_,sqrt_pos.2 p,sq_sqrt p.le⟩
 let g (x : Space) := exp (-‖x‖)/n
 have ng : ∫ x, g x^2 ∂bl L=1 := by simp only [g,div_pow,integral_div,en,div_self p.ne']
 refine ⟨g,by fun_prop,ng,fun f s z => ?_⟩
 --> f : Space → ℝ;  s : ContDiff ℝ 1 f;  z : ∀ (x : Space), L ≤ ‖x‖ → f x = 0
 have := s.continuous
 --> this : Continuous f
 obtain ⟨c,v,pv,h⟩ := hyd0 L hL f s z
 --> c v : ℝ;  pv : 0 ≤ v
 --> h : HI (bl L) (fun x => he f x + 3 / 4 * (f x ^ 2 - (f x - c * rexp (-‖x‖)) ^ 2)) v
 rw [((h.sub ((hn (bl L) fun x => g x*f x).mul (3/2*c*n))).add ((hn (bl L) fun x => g x^2).mul (3/4*(c*n)^2))).eq (g:=he f) (fun x => by simp only [g]; field_simp; ring),ng]
 --> ⊢ … ≤ v - 3 / 2 * c * n * ∫ (x : Space), g x * f x ∂bl L + 3 / 4 * (c * n) ^ 2 * 1
 nlinarith [sq_nonneg (c*n-∫ x, g x*f x ∂bl L)]
abbrev Y := Fin 3 → Space
lemma HI.perm {μ : Measure Space} [SigmaFinite μ] {f : Y → ℝ} {v} (h : HI (Measure.pi fun _ => μ) f v) (s : Equiv.Perm (Fin 3)) : HI (Measure.pi fun _ => μ) (fun y : Y => f (y∘s)) v := by
 have m := (measurePreserving_piCongrLeft (fun _ : Fin 3 => μ) s).symm
 --> m : MeasurePreserving (⇑(MeasurableEquiv.piCongrLeft (fun x => Space) s).symm) (Measure.pi fun x => μ) (Measure.pi fun i' => μ)
 exact ⟨m.integrable_comp_of_integrable h.i,(m.integral_comp' f).trans h.e⟩
def h3 (f : Y → ℝ) (i : Fin 3) (y : Y) := (∑ k, fderiv ℝ f y (Pi.single i (ee k))^2)-2*‖y i‖⁻¹*f y^2+f y^2/4
lemma gap3 (L : ℝ) (hL : 2<L) : ∃ G : Y → ℝ, Continuous G ∧ ∀ f, ContDiff ℝ 1 f → (∀ y∈tsupport f, ‖y‖<L) → (∀ i, Integrable (h3 f i)) → ∫ y, G y*f y ∂(Measure.pi fun _ => bl L)=0 → -(3/2)*(∫ y, f y^2) ≤ ∑ i, ∫ y, h3 f i y := by
 obtain ⟨g,cg,ng,H⟩ := hyd L hL
 --> g : Space → ℝ;  cg : Continuous g;  ng : ∫ (x : Space), g x ^ 2 ∂bl L = 1
 --> H : ∀ (f : Space → ℝ), ContDiff ℝ 1 f → (∀ (x : Space), L ≤ ‖x‖ → f x = 0) → -(3 / 4) * (∫ (x : Space), g x * f x ∂bl L) ^ 2 ≤ ∫ (x : Space), he f x ∂bl L
 refine ⟨fun y => g (y 0)*(g (y 1)*g (y 2)),by fun_prop,fun f s z I o => ?_⟩
 --> f : Y → ℝ;  s : ContDiff ℝ 1 f;  z : ∀ y ∈ tsupport f, ‖y‖ < L
 --> I : ∀ (i : Fin 3), Integrable (h3 f i) volume
 --> o : (∫ (y : Fin 3 → Space), (fun y => g (y 0) * (g (y 1) * g (y 2))) y * f y ∂Measure.pi fun x => bl L) = 0
 have cf := s.continuous
 --> cf : Continuous f
 have R (u : Y → ℝ) (i : Integrable u) (h : ∀ y, y∉tsupport f → u y=0) : HI (Measure.pi fun _ => bl L) u (∫ y, u y) := by
  rw [← Measure.restrict_pi_pi]
  --> ⊢ HI ((Measure.pi fun x => volume).restrict (univ.pi fun i => Metric.closedBall 0 L)) u (∫ (y : Y), u y)
  exact ⟨i.restrict,setIntegral_eq_integral_of_forall_compl_eq_zero fun y k => h y fun t => k fun i _ => by simpa using (norm_le_pi_norm y i).trans (z y t).le⟩
 --> R : ∀ (u : Y → ℝ), Integrable u volume → (∀ y ∉ tsupport f, u y = 0) → HI (Measure.pi fun x => bl L) u (∫ (y : Y), u y)
 have K (i) (σ : Equiv.Perm (Fin 3)) (w : Space×Space → Space → Y) (cw : Continuous fun p : (Space×Space)×Space => w p.1 p.2) (e : ∀ p x, ![x,p.1,p.2]∘σ=w p x ∧ w p x=Function.update (w p 0) i x) : -(3/4)*∫ p, (∫ x, g x*f (w p x) ∂bl L)^2 ∂(bl L).prod (bl L) ≤ ∫ y, h3 f i y := by
  have h := (R _ (I i) fun y h => by simp [h3,image_eq_zero_of_notMem_tsupport h,fderiv_of_notMem_tsupport ℝ h]).perm σ
  --> h : HI (Measure.pi fun x => bl L) (fun y => h3 f i (y ∘ ⇑σ)) (∫ (y : Y), h3 f i y)
  have j := (m3 (bl L)).integrable_comp_of_integrable h.i
  --> j : Integrable ((fun y => h3 f i (y ∘ ⇑σ)) ∘ ⇑(e3 Space)) ((bl L).prod ((bl L).prod (bl L)))
  rw [← h.e,← (m3 (bl L)).integral_comp',← integral_const_mul]
  --> ⊢ ∫ (a : Space × Space), -(3 / 4) * (∫ (x : Space), g x * f (w a x) ∂bl L) ^ 2 ∂(bl L).prod (bl L) ≤ ∫ (x : Space × Space × Space), h3 f i ((e3 Space) x ∘ ⇑σ) ∂(bl L).prod ((bl L).prod (bl L))
  refine le_of_le_of_eq (integral_mono NI j.integral_prod_right fun p => ?_) (integral_prod_symm _ j).symm
  --> p : Space × Space
  --> ⊢ -(3 / 4) * (∫ (x : Space), g x * f (w p x) ∂bl L) ^ 2 ≤ ∫ (x : Space), ((fun y => h3 f i (y ∘ ⇑σ)) ∘ ⇑(e3 Space)) (x, p) ∂bl L
  simp only [Function.comp_apply,e3a,(e p _).1]
  --> ⊢ -(3 / 4) * (∫ (x : Space), g x * f (w p x) ∂bl L) ^ 2 ≤ ∫ (x : Space), h3 f i (w p x) ∂bl L
  obtain ⟨y,hy⟩ : ∃ y, w p=Function.update y i := ⟨w p 0,funext fun x => (e p x).2⟩
  rw [hy]
  --> ⊢ -(3 / 4) * (∫ (x : Space), g x * f (Function.update y i x) ∂bl L) ^ 2 ≤ ∫ (x : Space), h3 f i (Function.update y i x) ∂bl L
  refine (H (f∘Function.update y i) (s.comp (contDiff_update _ _ _)) fun x h => image_eq_zero_of_notMem_tsupport (f:=f) fun t => ?_).trans_eq ?_
  --> x : Space;  h : L ≤ ‖x‖;  t : Function.update y i x ∈ tsupport f  ⊢ False
  · have := (norm_le_pi_norm _ i).trans_lt (z _ t); simp at this; /-> this : ‖x‖ < L -/ linarith
  --> ⊢ ∫ (x : Space), he (f ∘ Function.update y i) x ∂bl L = ∫ (x : Space), h3 f i (Function.update y i x) ∂bl L
  congr 1; ext x
  --> x : Space  ⊢ he (f ∘ Function.update y i) x = h3 f i (Function.update y i x)
  simp only [he,h3,((s.differentiable one_ne_zero _).hasFDerivAt.comp x (hasFDerivAt_update y (i:=i) x)).fderiv]
  --> ⊢ ∑ x_1, (fderiv ℝ f (Function.update y i x) ∘SL ContinuousLinearMap.pi (Pi.single i (ContinuousLinearMap.id ℝ Space))) (ee x_1) ^ 2 - 2 * ‖x‖⁻¹ * (f ∘ Function.update y i) x ^ 2 + (f ∘ Function.update y i) x ^ 2 / 4 = ∑ k, (fderiv ℝ f (Function.update y i x)) (Pi.single i (ee k)) ^ 2 - 2 * ‖Function.update y i x i‖⁻¹ * f (Function.update y i x) ^ 2 + f (Function.update y i x) ^ 2 / 4
  simp; congr! 3 with k; ext1 l; by_cases q : l=i
  --> k : Fin 3;  a✝ : k ∈ Finset.univ;  l : Fin 3;  q : l = i
  --> ⊢ (Pi.single i (ContinuousLinearMap.id ℝ Space) l) (ee k) = Pi.single i (ee k) l
  · subst q; /-> e : ∀ (p : Space × Space) (x : Space), ![x, p.1, p.2] ∘ ⇑σ = w p x ∧ w p x = Function.update (w p 0) l x;  h : HI (Measure.pi fun x => bl L) (fun y => h3 f l (y ∘ ⇑σ)) (∫ (y : Y), h3 f l y);  j : Integrable ((fun y => h3 f l (y ∘ ⇑σ)) ∘ ⇑(e3 Space)) ((bl L).prod ((bl L).prod (bl L)));  hy : w p = Function.update y l  ⊢ (Pi.single l (ContinuousLinearMap.id ℝ Space) l) (ee k) = Pi.single l (ee k) l -/ simp
  --> k : Fin 3;  a✝ : k ∈ Finset.univ;  l : Fin 3;  q : ¬l = i
  --> ⊢ (Pi.single i (ContinuousLinearMap.id ℝ Space) l) (ee k) = Pi.single i (ee k) l
  · simp [q]
 have a := K 0 1 (fun p x => ![x,p.1,p.2]) (by fun_prop) (fun p x => by constructor <;> ext1 i <;> fin_cases i <;> rfl)
 --> a : -(3 / 4) * ∫ (p : Space × Space), (∫ (x : Space), g x * f ![x, p.1, p.2] ∂bl L) ^ 2 ∂(bl L).prod (bl L) ≤ ∫ (y : Y), h3 f 0 y
 have b := K 1 (.swap 0 1) (fun p x => ![p.1,x,p.2]) (by fun_prop) (fun p x => by constructor <;> ext1 i <;> fin_cases i <;> rfl)
 --> b : -(3 / 4) * ∫ (p : Space × Space), (∫ (x : Space), g x * f ![p.1, x, p.2] ∂bl L) ^ 2 ∂(bl L).prod (bl L) ≤ ∫ (y : Y), h3 f 1 y
 have c := K 2 (finRotate 3) (fun p x => ![p.1,p.2,x]) (by fun_prop) (fun p x => by constructor <;> ext1 i <;> fin_cases i <;> rfl)
 --> c : -(3 / 4) * ∫ (p : Space × Space), (∫ (x : Space), g x * f ![p.1, p.2, x] ∂bl L) ^ 2 ∂(bl L).prod (bl L) ≤ ∫ (y : Y), h3 f 2 y
 have cs : HasCompactSupport f := (isCompact_closedBall 0 L).of_isClosed_subset (isClosed_tsupport _) fun y h => by simpa using (z y h).le
 have n := (R (fun y => f y^2) (by simp only [sq]; exact (cf.mul cf).integrable_of_hasCompactSupport cs.mul_left) fun y h => by simp [image_eq_zero_of_notMem_tsupport h]).e
 --> n : (∫ (x : Fin 3 → Space), f x ^ 2 ∂Measure.pi fun x => bl L) = ∫ (y : Y), f y ^ 2
 rw [← (m3 (bl L)).integral_comp'] at n o
 --> o : ∫ (x : Space × Space × Space), … ((e3 Space) x) * f ((e3 Space) x) ∂(bl L).prod ((bl L).prod (bl L)) = 0
 --> n : ∫ (x : Space × Space × Space), f ((e3 Space) x) ^ 2 ∂(bl L).prod ((bl L).prod (bl L)) = ∫ (y : Y), f y ^ 2
 simp only [e3a] at n o
 --> n : ∫ (x : Space × Space × Space), f ![x.1, x.2.1, x.2.2] ^ 2 ∂(bl L).prod ((bl L).prod (bl L)) = ∫ (y : Y), f y ^ 2
 --> o : ∫ (x : Space × Space × Space), g (![x.1, x.2.1, x.2.2] 0) * (g (![x.1, x.2.1, x.2.2] 1) * g (![x.1, x.2.1, x.2.2] 2)) * f ![x.1, x.2.1, x.2.2] ∂(bl L).prod ((bl L).prod (bl L)) = 0
 rw [integral_prod _ NI] at n o
 --> n : ∫ (x : Space), ∫ (y : Space × Space), f ![(x, y).1, (x, y).2.1, (x, y).2.2] ^ 2 ∂(bl L).prod (bl L) ∂bl L = ∫ (y : Y), f y ^ 2
 --> o : ∫ (x : Space), ∫ (y : Space × Space), g (![(x, y).1, (x, y).2.1, (x, y).2.2] 0) * (g (![(x, y).1, (x, y).2.1, (x, y).2.2] 1) * g (![(x, y).1, (x, y).2.1, (x, y).2.2] 2)) * f ![(x, y).1, (x, y).2.1, (x, y).2.2] ∂(bl L).prod (bl L) ∂bl L = 0
 have t := two (bl L) ((bl L).prod (bl L)) g (fun p => g p.1*g p.2) (fun x p => f ![x,p.1,p.2]) cg (by fun_prop) (by fun_prop) ng (by simp only [mul_pow]; /-> ⊢ ∫ (x : Space × Space), g x.1 ^ 2 * g x.2 ^ 2 ∂(bl L).prod (bl L) = 1 -/ rw [integral_prod_mul (g ·^2) (g ·^2),ng,one_mul])
 --> t : ∫ (x : Space), (∫ (y : Space × Space), g y.1 * g y.2 * f ![x, y.1, y.2] ∂(bl L).prod (bl L)) ^ 2 ∂bl L + ∫ (y : Space × Space), (∫ (x : Space), g x * f ![x, y.1, y.2] ∂bl L) ^ 2 ∂(bl L).prod (bl L) ≤ ∫ (x : Space), ∫ (y : Space × Space), f ![x, y.1, y.2] ^ 2 ∂(bl L).prod (bl L) ∂bl L + (∫ (x : Space), g x * ∫ (y : Space × Space), g y.1 * g y.2 * f ![x, y.1, y.2] ∂(bl L).prod (bl L) ∂bl L) ^ 2
 have u := ((hn (bl L) fun x => ∫ y, (∫ z, g z*f ![x,y,z] ∂bl L)^2 ∂bl L).add (hn (bl L) fun x => ∫ z, (∫ y, g y*f ![x,y,z] ∂bl L)^2 ∂bl L)).le ((hn (bl L) fun x => ∫ p, f ![x,p.1,p.2] ^2 ∂(bl L).prod (bl L)).add (hn (bl L) fun x => (∫ p, g p.1*g p.2*f ![x,p.1,p.2] ∂(bl L).prod (bl L))^2)) fun x => by
  --> x : Space
  --> ⊢ ∫ (y : Space), (∫ (z : Space), g z * f ![x, y, z] ∂bl L) ^ 2 ∂bl L + ∫ (z : Space), (∫ (y : Space), g y * f ![x, y, z] ∂bl L) ^ 2 ∂bl L ≤ ∫ (p : Space × Space), f ![x, p.1, p.2] ^ 2 ∂(bl L).prod (bl L) + (∫ (p : Space × Space), g p.1 * g p.2 * f ![x, p.1, p.2] ∂(bl L).prod (bl L)) ^ 2
  rw [integral_prod _ NI,integral_prod _ NI]; simp only [mul_assoc,integral_const_mul]
  --> ⊢ … ≤ ∫ (x_1 : Space), ∫ (y : Space), f ![x, x_1, y] ^ 2 ∂bl L ∂bl L + (∫ (x_1 : Space), g x_1 * ∫ (a : Space), g a * f ![x, x_1, a] ∂bl L ∂bl L) ^ 2
  exact two _ _ g g (fun y z => f ![x,y,z]) cg cg (by fun_prop) ng ng
 --> u : ∫ (x : Space), ∫ (y : Space), (∫ (z : Space), g z * f ![x, y, z] ∂bl L) ^ 2 ∂bl L ∂bl L + ∫ (x : Space), ∫ (z : Space), (∫ (y : Space), g y * f ![x, y, z] ∂bl L) ^ 2 ∂bl L ∂bl L ≤ ∫ (x : Space), ∫ (p : Space × Space), f ![x, p.1, p.2] ^ 2 ∂(bl L).prod (bl L) ∂bl L + ∫ (x : Space), (∫ (p : Space × Space), g p.1 * g p.2 * f ![x, p.1, p.2] ∂(bl L).prod (bl L)) ^ 2 ∂bl L
 rw [integral_prod _ NI] at b c
 --> b : -(3 / 4) * ∫ (x : Space), ∫ (y : Space), (∫ (x_1 : Space), g x_1 * f ![(x, y).1, x_1, (x, y).2] ∂bl L) ^ 2 ∂bl L ∂bl L ≤ ∫ (y : Y), h3 f 1 y
 --> c : -(3 / 4) * ∫ (x : Space), ∫ (y : Space), (∫ (x_1 : Space), g x_1 * f ![(x, y).1, (x, y).2, x_1] ∂bl L) ^ 2 ∂bl L ∂bl L ≤ ∫ (y : Y), h3 f 2 y
 simp [mul_assoc,integral_const_mul] at o
 --> o : ∫ (x : Space), g x * ∫ (a : Space × Space), g a.1 * (g a.2 * f ![x, a.1, a.2]) ∂(bl L).prod (bl L) ∂bl L = 0
 simp only [mul_assoc,o] at t u
 --> t : ∫ (x : Space), (∫ (y : Space × Space), g y.1 * (g y.2 * f ![x, y.1, y.2]) ∂(bl L).prod (bl L)) ^ 2 ∂bl L + … ≤ … + 0 ^ 2
 --> u : … ≤ … + ∫ (x : Space), (∫ (p : Space × Space), g p.1 * (g p.2 * f ![x, p.1, p.2]) ∂(bl L).prod (bl L)) ^ 2 ∂bl L
 rw [Fin.sum_univ_three]; dsimp only at b c n; linarith
open Numerics
abbrev Cf := ℕ → ℝ
def ap {T : Type} (f : ℝ → ℝ → ℝ → ℝ → ℝ → ℝ → T) (A : Cf) := f (A 0) (A 1) (A 2) (A 3) (A 4) (A 5)
abbrev R6 := Finset.range 6
def ln (a : ℕ) (y : Y) : Space := if a=0 then y 0 else if a=1 then y 1 else if a=2 then y 2 else if a=3 then y 1-y 2 else if a=4 then y 0-y 2 else y 0-y 1
@[fun_prop] lemma cln (a) : Continuous (ln a) := by unfold ln; /-> ⊢ Continuous fun y => if a = 0 then y 0 else if a = 1 then y 1 else if a = 2 then y 2 else if a = 3 then y 1 - y 2 else if a = 4 then y 0 - y 2 else y 0 - y 1 -/ split_ifs <;> fun_prop
def qq (A : Cf) (y : Y) := ∑ a∈R6, A a*‖ln a y‖^2
def ga (A : Cf) (y : Y) := exp (-qq A y)
@[fun_prop] lemma cqq (A) : Continuous (qq A) := by unfold qq; /-> ⊢ Continuous fun y => ∑ a ∈ R6, A a * ‖ln a y‖ ^ 2 -/ fun_prop
@[fun_prop] lemma cga (A) : Continuous (ga A) := by unfold ga; /-> ⊢ Continuous fun y => rexp (-qq A y) -/ fun_prop
lemma s6 (f : Cf) : ∑ a∈R6, f a=f 0+f 1+f 2+f 3+f 4+f 5 := by simp [Finset.sum_range_succ]
lemma gat (A B : Cf) (t : ℝ) (y) : ga (A+t•B) y=ga A y*exp (-(t*qq B y)) := by
 simp [ga,← exp_add,qq,s6]; ring
def Po (A : Cf) := 0<A 0+A 4+A 5 ∧ 0<ap pp A 2 ∧ 0<ap dd A
def fm (A : Cf) (x y z : ℝ) := A 0*x^2+A 1*y^2+A 2*z^2+A 3*(y-z)^2+A 4*(x-z)^2+A 5*(x-y)^2
lemma ldl {A} (h : Po A) (x y z) : fm A x y z=(A 0+A 4+A 5)*(x-(A 5*y+A 4*z)/(A 0+A 4+A 5))^2+ap pp A 2/(A 0+A 4+A 5)*(y-ap cc A 1 2/ap pp A 2*z)^2+ap dd A/ap pp A 2*z^2 := by
 obtain ⟨a,b,c⟩ := h
 --> a : 0 < A 0 + A 4 + A 5;  b : 0 < ap pp A 2;  c : 0 < ap dd A
 field_simp; simp [fm,ap,pp,cc,dd]; ring
lemma poi (A) : Po A ↔ ∀ x y z, (x≠0 ∨ y≠0 ∨ z≠0) → 0<fm A x y z := by
 constructor
 --> ⊢ Po A → ∀ (x y z : ℝ), x ≠ 0 ∨ y ≠ 0 ∨ z ≠ 0 → 0 < fm A x y z
 · intro h x y z n; rw [ldl h]; obtain ⟨a,b,c⟩ := h
   --> x y z : ℝ;  n : x ≠ 0 ∨ y ≠ 0 ∨ z ≠ 0;  a : 0 < A 0 + A 4 + A 5;  b : 0 < ap pp A 2;  c : 0 < ap dd A
   --> ⊢ 0 < (A 0 + A 4 + A 5) * (x - (A 5 * y + A 4 * z) / (A 0 + A 4 + A 5)) ^ 2 + ap pp A 2 / (A 0 + A 4 + A 5) * (y - ap cc A 1 2 / ap pp A 2 * z) ^ 2 + ap dd A / ap pp A 2 * z ^ 2
   rcases eq_or_ne z 0 with rfl|k
   --> n : x ≠ 0 ∨ y ≠ 0 ∨ 0 ≠ 0
   --> ⊢ 0 < (A 0 + A 4 + A 5) * (x - (A 5 * y + A 4 * 0) / (A 0 + A 4 + A 5)) ^ 2 + ap pp A 2 / (A 0 + A 4 + A 5) * (y - ap cc A 1 2 / ap pp A 2 * 0) ^ 2 + ap dd A / ap pp A 2 * 0 ^ 2
   · rcases eq_or_ne y 0 with rfl|k
     --> n : x ≠ 0 ∨ 0 ≠ 0 ∨ 0 ≠ 0
     --> ⊢ 0 < (A 0 + A 4 + A 5) * (x - (A 5 * 0 + A 4 * 0) / (A 0 + A 4 + A 5)) ^ 2 + ap pp A 2 / (A 0 + A 4 + A 5) * (0 - ap cc A 1 2 / ap pp A 2 * 0) ^ 2 + ap dd A / ap pp A 2 * 0 ^ 2
     · have : x≠0 := by simpa using n
       simp; /-> ⊢ 0 < (A 0 + A 4 + A 5) * x ^ 2 -/ positivity
     --> k : y ≠ 0
     · simp only [mul_zero,sub_zero]; /-> ⊢ 0 < (A 0 + A 4 + A 5) * (x - (A 5 * y + 0) / (A 0 + A 4 + A 5)) ^ 2 + ap pp A 2 / (A 0 + A 4 + A 5) * y ^ 2 + ap dd A / ap pp A 2 * 0 ^ 2 -/ positivity
   --> k : z ≠ 0
   · positivity
 --> ⊢ (∀ (x y z : ℝ), x ≠ 0 ∨ y ≠ 0 ∨ z ≠ 0 → 0 < fm A x y z) → Po A
 · intro h
   --> h : ∀ (x y z : ℝ), x ≠ 0 ∨ y ≠ 0 ∨ z ≠ 0 → 0 < fm A x y z
   have a : 0<A 0+A 4+A 5 := by simpa [fm] using h 1 0 0
   have b : 0<ap pp A 2 := pos_of_mul_pos_right ((h (A 5) _ 0 (.inr (.inl a.ne'))).trans_eq (by simp [fm,ap,pp]; ring)) a.le
   exact ⟨a,b,pos_of_mul_pos_right ((h (ap cc A 0 2) (ap cc A 1 2) _ (.inr (.inr b.ne'))).trans_eq (by simp [fm,ap,pp,cc,dd]; ring)) b.le⟩
lemma Po.add {A B} (a : Po A) (b : Po B) : Po (A+B) := by
 rw [poi] at *; intro x y z n; /-> a : ∀ (x y z : ℝ), x ≠ 0 ∨ y ≠ 0 ∨ z ≠ 0 → 0 < fm A x y z;  b : ∀ (x y z : ℝ), x ≠ 0 ∨ y ≠ 0 ∨ z ≠ 0 → 0 < fm B x y z;  x y z : ℝ;  n : x ≠ 0 ∨ y ≠ 0 ∨ z ≠ 0  ⊢ 0 < fm (A + B) x y z -/ exact (add_pos (a x y z n) (b x y z n)).trans_eq (by simp [fm]; /-> ⊢ A 0 * x ^ 2 + A 1 * y ^ 2 + A 2 * z ^ 2 + A 3 * (y - z) ^ 2 + A 4 * (x - z) ^ 2 + A 5 * (x - y) ^ 2 + (B 0 * x ^ 2 + B 1 * y ^ 2 + B 2 * z ^ 2 + B 3 * (y - z) ^ 2 + B 4 * (x - z) ^ 2 + B 5 * (x - y) ^ 2) = (A 0 + B 0) * x ^ 2 + (A 1 + B 1) * y ^ 2 + (A 2 + B 2) * z ^ 2 + (A 3 + B 3) * (y - z) ^ 2 + (A 4 + B 4) * (x - z) ^ 2 + (A 5 + B 5) * (x - y) ^ 2 -/ ring)
def dl (a : ℕ) : Cf := fun b => if b=a then 1 else 0
lemma Po.dl {A} (h : Po A) (t : ℝ) (a) : Po (A+t^2•dl a) := by
 rw [poi] at *; intro x y z n
 --> h : ∀ (x y z : ℝ), x ≠ 0 ∨ y ≠ 0 ∨ z ≠ 0 → 0 < fm A x y z;  x y z : ℝ;  n : x ≠ 0 ∨ y ≠ 0 ∨ z ≠ 0
 --> ⊢ 0 < fm (A + t ^ 2 • _root_.dl a) x y z
 exact (add_pos_of_pos_of_nonneg (h x y z n) (show 0 ≤ t^2*fm (_root_.dl a) x y z by unfold fm _root_.dl; positivity)).trans_eq (by simp [fm]; ring)
lemma ddl (A : Cf) (t : ℝ) {a} (h : a<6) : ap dd (A+t•dl a)=ap dd A+ap pp A a*t := by interval_cases a <;> simp [ap,dd,pp,dl] <;> ring
lemma pdl (A : Cf) (t : ℝ) {a b} (h : a<6) (k : b<6) : ap pp (A+t•dl a) b=ap pp A b+ap e2 A a b*t := by interval_cases a <;> interval_cases b <;> simp [ap,e2,pp,dl] <;> ring
lemma cce (A : Cf) {a b} (h : a<6) (k : b<6) : ap cc A a b^2-(ap pp A a*ap pp A b-ap dd A*ap e2 A a b)=0 := by interval_cases a <;> interval_cases b <;> simp [ap,e2,pp,dd,cc] <;> ring
lemma Po.p {A} (h : Po A) {a} (k : a<6) : 0<ap pp A a := by
 have d := h.2.2
 --> d : 0 < ap dd A
 have e : ∃ u v w:ℝ, ap dd A=u*ap cc A a 0+v*ap cc A a 1+w*ap cc A a 2 := by
  interval_cases a
  --> k : 0 < 6  ⊢ ∃ u v w, ap dd A = u * ap cc A 0 0 + v * ap cc A 0 1 + w * ap cc A 0 2
  all_goals first
   | (use A 0+A 4+A 5,-A 5,-A 4; simp [ap,dd,cc]; ring1)
   | (use -A 5,A 1+A 3+A 5,-A 3; simp [ap,dd,cc]; ring1)
   | (use -A 4,-A 3,A 2+A 3+A 4; simp [ap,dd,cc]; ring1)
 refine pos_of_mul_pos_right (((poi A).1 h (ap cc A a 0) (ap cc A a 1) (ap cc A a 2) ?_).trans_eq ?_) d.le
 --> ⊢ ap cc A a 0 ≠ 0 ∨ ap cc A a 1 ≠ 0 ∨ ap cc A a 2 ≠ 0
 · by_contra! z; /-> z : ap cc A a 0 = 0 ∧ ap cc A a 1 = 0 ∧ ap cc A a 2 = 0  ⊢ False -/ simp [z,d.ne'] at e
 --> ⊢ fm A (ap cc A a 0) (ap cc A a 1) (ap cc A a 2) = ap dd A * ap pp A a
 · interval_cases a <;> simp [fm,ap,pp,dd,cc] <;> ring
def Z0 := (π*√π)^3
lemma g1 {a : ℝ} (h : 0<a) (c : Space) : HI volume (fun x : Space => exp (-a*‖x-c‖^2)) (π/a*√(π/a)) := …  -- left out, as it's much like another proof
def S0 (A : Cf) := Z0/(ap dd A*√(ap dd A))
lemma i0 {A} (h : Po A) : HI volume (ga A) (S0 A) := by
 have l := ldl h
 --> l : ∀ (x y z : ℝ), fm A x y z = (A 0 + A 4 + A 5) * (x - (A 5 * y + A 4 * z) / (A 0 + A 4 + A 5)) ^ 2 + ap pp A 2 / (A 0 + A 4 + A 5) * (y - ap cc A 1 2 / ap pp A 2 * z) ^ 2 + ap dd A / ap pp A 2 * z ^ 2
 obtain ⟨a,b,c⟩ := h
 --> a : 0 < A 0 + A 4 + A 5;  b : 0 < ap pp A 2;  c : 0 < ap dd A
 generalize A 0+A 4+A 5=s at *
 --> s : ℝ
 --> l : ∀ (x y z : ℝ), fm A x y z = s * (x - (A 5 * y + A 4 * z) / s) ^ 2 + ap pp A 2 / s * … + ap dd A / ap pp A 2 * z ^ 2
 --> a : 0 < s
 have u := (((g1 (div_pos c b) 0).mul (π/(ap pp A 2/s)*√(π/(ap pp A 2/s)))).ton (ν:=volume) (F:=fun p : Space×Space => exp (-(ap dd A/ap pp A 2)*‖p.1-0‖^2)*exp (-(ap pp A 2/s)*‖p.2-(ap cc A 1 2/ap pp A 2)•p.1‖^2)) (by fun_prop) (fun _ => by positivity) fun x => by dsimp only; rw [mul_comm (_*√_)]; /-> x : Space  ⊢ HI volume (fun y => rexp (-(ap dd A / ap pp A 2) * ‖x - 0‖ ^ 2) * rexp (-(ap pp A 2 / s) * ‖y - (ap cc A 1 2 / ap pp A 2) • x‖ ^ 2)) (rexp (-(ap dd A / ap pp A 2) * ‖x - 0‖ ^ 2) * (π / (ap pp A 2 / s) * √(π / (ap pp A 2 / s)))) -/ exact (g1 (div_pos b a) _).mul _)
 --> u : HI (volume.prod volume) (fun p => rexp (-(ap dd A / ap pp A 2) * ‖p.1 - 0‖ ^ 2) * rexp (-(ap pp A 2 / s) * ‖p.2 - (ap cc A 1 2 / ap pp A 2) • p.1‖ ^ 2)) (π / (ap pp A 2 / s) * √(π / (ap pp A 2 / s)) * (π / (ap dd A / ap pp A 2) * √(π / (ap dd A / ap pp A 2))))
 have v := (u.mul (π/s*√(π/s))).ton (ν:=volume) (F:=fun p : (Space×Space)×Space => ga A ![p.2,p.1.2,p.1.1]) (Continuous.measurable (by fun_prop)) (fun _ => (exp_pos _).le) fun p => ((g1 a (s⁻¹•(A 5•p.2+A 4•p.1))).mul _).to (fun x => by
  --> p : Space × Space;  x : Space
  --> ⊢ rexp (-(ap dd A / ap pp A 2) * ‖p.1 - 0‖ ^ 2) * rexp (-(ap pp A 2 / s) * ‖p.2 - (ap cc A 1 2 / ap pp A 2) • p.1‖ ^ 2) * rexp (-s * ‖x - s⁻¹ • (A 5 • p.2 + A 4 • p.1)‖ ^ 2) = ga A ![(p, x).2, (p, x).1.2, (p, x).1.1]
  have e : qq A ![x,p.2,p.1]=∑ k, fm A (x k) (p.2 k) (p.1 k) := by simp [qq,s6,ln,nsq,fm,Fin.sum_univ_three]; ring
  simp only [ga,e,l,← exp_add]; simp [nsq,Fin.sum_univ_three]; ring) (mul_comm _ _)
 --> v : HI ((volume.prod volume).prod volume) (fun p => ga A ![p.2, p.1.2, p.1.1]) (π / s * √(π / s) * (π / (ap pp A 2 / s) * √(π / (ap pp A 2 / s)) * (π / (ap dd A / ap pp A 2) * √(π / (ap dd A / ap pp A 2)))))
 have m := ((measurePreserving_prodAssoc (volume : Measure Space) volume volume).trans (m3 volume)).symm
 --> m : MeasurePreserving (⇑(MeasurableEquiv.prodAssoc.trans (e3 Space)).symm) (Measure.pi fun x => volume) ((volume.prod volume).prod volume)
 refine ((HI.mk (m.integrable_comp_of_integrable v.i) ((m.integral_comp' _).trans v.e)).perm (.swap 0 2)).to (fun y => congrArg (ga A) (by ext1 i; fin_cases i <;> rfl)) ?_
 --> ⊢ π / s * √(π / s) * (π / (ap pp A 2 / s) * √(π / (ap pp A 2 / s)) * (π / (ap dd A / ap pp A 2) * √(π / (ap dd A / ap pp A 2)))) = S0 A
 simp only [S0,Z0,sqrt_div pi_pos.le,sqrt_div b.le,sqrt_div c.le]; /-> ⊢ π / s * (√π / √s) * (π / (ap pp A 2 / s) * (√π / (√(ap pp A 2) / √s)) * (π / (ap dd A / ap pp A 2) * (√π / (√(ap dd A) / √(ap pp A 2))))) = (π * √π) ^ 3 / (ap dd A * √(ap dd A)) -/ field_simp
lemma ins {W : Y → ℝ} {F : Cf → ℝ} (h : ∀ A, Po A → HI volume (fun y => W y*ga A y) (F A)) {A} (p : Po A) (B : Cf) {v} (d : HasDerivAt (fun t : ℝ => F (A+t•B)) v 0) : HI volume (fun y => W y*qq B y*ga A y) (-v) := by
 have o : IsOpen {t : ℝ | Po (A+t•B)} := by
  simp [Po,ap,pp,dd]; refine .and ?_ (.and ?_ ?_) <;> exact isOpen_lt (by fun_prop) (by fun_prop)
 have ev : ∀ᶠ t : ℝ in 𝓝 0, Po (A+t•B) := o.mem_nhds (by simpa)
 obtain ⟨e,pe,k⟩ := Metric.nhds_basis_closedBall.eventually_iff.1 ev
 --> e : ℝ;  pe : 0 < e;  k : ∀ ⦃x : ℝ⦄, x ∈ Metric.closedBall 0 e → Po (A + x • B)
 have i := ((h _ (@k e (by simp [abs_of_pos pe]))).i.norm.add (h _ (@k (-e) (by simp [abs_of_pos pe]))).i.norm).const_mul (2/e)
 --> i : Integrable (fun x => 2 / e * ((fun a => ‖W a * ga (A + e • B) a‖) + fun a => ‖W a * ga (A + -e • B) a‖) x) volume
 have z := hasDerivAt_integral_of_dominated_loc_of_deriv_le (F:=fun (t:ℝ) y => W y*ga (A+t•B) y) (F':=fun t y => W y*ga A y*(exp (-(t*qq B y))* -qq B y)) (Metric.closedBall_mem_nhds 0 (half_pos pe)) (ev.mono fun t p => (h _ p).i.1) (by simpa using (h A p).i) ((h A p).i.1.mul (Continuous.aestronglyMeasurable (by fun_prop))) (.of_forall fun y t ht => ?_) i (.of_forall fun y t _ => ?_)
 --> z : Integrable (fun y => W y * ga A y * (rexp (-(0 * qq B y)) * -qq B y)) volume ∧ HasDerivAt (fun n => ∫ (a : Y), W a * ga (A + n • B) a) (∫ (a : Y), W a * ga A a * (rexp (-(0 * qq B a)) * -qq B a)) 0
 · exact ((HI.mk z.1 (z.2.unique (d.congr_of_eventuallyEq (ev.mono fun t p => (h _ p).e)))).mul (-1)).to (fun y => by simp; ring) (by ring)
 --> y : Y;  t : ℝ;  ht : t ∈ Metric.closedBall 0 (e / 2)
 --> ⊢ ‖W y * ga A y * (rexp (-(t * qq B y)) * -qq B y)‖ ≤ 2 / e * ((fun a => ‖W a * ga (A + e • B) a‖) + fun a => ‖W a * ga (A + -e • B) a‖) y
 · simp only [Pi.add_apply,gat,norm_mul,norm_eq_abs,abs_exp,abs_neg]; generalize qq B y=x
   --> x : ℝ
   --> ⊢ |W y| * |ga A y| * (rexp (-(t * x)) * |x|) ≤ 2 / e * (|W y| * (|ga A y| * rexp (-(e * x))) + |W y| * (|ga A y| * rexp (-(-e * x))))
   have t' : |t| ≤ e/2 := by simpa using ht
   have a : exp (-(t*x)) ≤ exp (e/2*|x|) := exp_le_exp.2 ((neg_le_abs _).trans (by rw [abs_mul]; /-> ⊢ |t| * |x| ≤ e / 2 * |x| -/ gcongr))
   have b := mul_le_mul a (show e/2*|x| ≤ exp (e/2*|x|) by linarith [add_one_le_exp (e/2*|x|)]) (by positivity) (exp_pos _).le
   --> b : rexp (-(t * x)) * (e / 2 * |x|) ≤ rexp (e / 2 * |x|) * rexp (e / 2 * |x|)
   have c : exp (e/2*|x|)*exp (e/2*|x|) ≤ exp (-(e*x))+exp (-(-e*x)) := by
    rw [← exp_add]; /-> ⊢ rexp (e / 2 * |x| + e / 2 * |x|) ≤ rexp (-(e * x)) + rexp (-(-e * x)) -/ rcases abs_choice x with h|h <;> rw [h] <;> ring_nf <;> simp [exp_nonneg]
   refine le_of_eq_of_le ?_ ((mul_le_mul_of_nonneg_left (b.trans c) (show 0 ≤ 2/e*|W y| *|ga A y| by positivity)).trans_eq (by ring)); /-> ⊢ |W y| * |ga A y| * (rexp (-(t * x)) * |x|) = 2 / e * |W y| * |ga A y| * (rexp (-(t * x)) * (e / 2 * |x|)) -/ field_simp
 --> y : Y;  t : ℝ;  x✝ : t ∈ Metric.closedBall 0 (e / 2)
 --> ⊢ HasDerivAt (fun x => W y * ga (A + x • B) y) (W y * ga A y * (rexp (-(t * qq B y)) * -qq B y)) t
 · simp only [gat,← mul_assoc]; /-> ⊢ HasDerivAt (fun x => W y * ga A y * rexp (-(x * qq B y))) (W y * ga A y * rexp (-(t * qq B y)) * -qq B y) t -/ exact ((((hasDerivAt_id' t).mul_const _).fun_neg.exp).const_mul _).congr_deriv (by ring)
def uu (A B : Cf) := (∑ a∈R6, B a*ap pp A a)/ap dd A
def eB (A B : Cf) (a : ℕ) := ∑ b∈R6, B b*ap e2 A a b
lemma dD {A} (h : Po A) (B : Cf) : HasDerivAt (fun t:ℝ => ap dd (A+t•B)) (uu A B*ap dd A) 0 := by
 rw [uu,div_mul_cancel₀ _ h.2.2.ne']
 --> ⊢ HasDerivAt (fun t => ap dd (A + t • B)) (∑ a ∈ R6, B a * ap pp A a) 0
 have d (a) : HasDerivAt (fun t:ℝ => (A+t•B) a) (B a) 0 := (hasDerivAt_mul_const _).const_add _
 unfold ap dd; apply HasDerivAt.congr_deriv
 focus repeat' (with_reducible first | exact d _ | apply HasDerivAt.fun_add | apply HasDerivAt.fun_mul)
 simp [s6,pp]; ring
lemma dP (A B : Cf) {a} (h : a<6) : HasDerivAt (fun t:ℝ => ap pp (A+t•B) a) (eB A B a) 0 := by
 have d (a) : HasDerivAt (fun t:ℝ => (A+t•B) a) (B a) 0 := (hasDerivAt_mul_const _).const_add _
 interval_cases a
 --> h : 0 < 6  ⊢ HasDerivAt (fun t => ap pp (A + t • B) 0) (eB A B 0) 0
 all_goals
  simp only [ap,pp,Nat.reduceEqDiff,↓reduceIte]; apply HasDerivAt.congr_deriv
  focus repeat' (with_reducible first | exact d _ | apply HasDerivAt.fun_add | apply HasDerivAt.fun_mul)
  simp [s6,eB,ap,e2]; ring
lemma dS {A} (h : Po A) (B : Cf) : HasDerivAt (fun t:ℝ => S0 (A+t•B)) (-(3/2*uu A B*S0 A)) 0 := by
 have p := h.2.2
 --> p : 0 < ap dd A
 refine ((hasDerivAt_const _ Z0).div ((dD h B).fun_mul ((dD h B).sqrt (by simpa using p.ne'))) (by simp only [zero_smul,add_zero]; positivity)).congr_deriv ?_
 --> ⊢ (0 * (ap dd (A + 0 • B) * √(ap dd (A + 0 • B))) - Z0 * (uu A B * ap dd A * √(ap dd (A + 0 • B)) + ap dd (A + 0 • B) * (uu A B * ap dd A / (2 * √(ap dd (A + 0 • B)))))) / (ap dd (A + 0 • B) * √(ap dd (A + 0 • B))) ^ 2 = -(3 / 2 * uu A B * S0 A)
 simp only [zero_smul,add_zero,S0]; field_simp; simp only [sq_sqrt p.le]; /-> ⊢ 0 * ap dd A * 2 - Z0 * uu A B * (ap dd A * 2 + ap dd A) = -(ap dd A * Z0 * uu A B * 3) -/ ring
lemma i1 {A} (h : Po A) (B) : HI volume (fun y => qq B y*ga A y) (3/2*uu A B*S0 A) := by
 simpa using ins (W:=fun _ => 1) (F:=S0) (fun A p => by simpa using i0 p) h B (dS h B)
lemma i2 {A} (h : Po A) (B C) : HI volume (fun y => qq B y*qq C y*ga A y) ((15/4*uu A B*uu A C-3/2*(∑ a∈R6, B a*eB A C a)/ap dd A)*S0 A) := by
 have p := h.2.2
 --> p : 0 < ap dd A
 have d := (HasDerivAt.fun_sum (u:=R6) fun a k => (dP A C (Finset.mem_range.1 k)).const_mul (B a)).fun_div (dD h C) (by simpa using p.ne')
 --> d : HasDerivAt (fun y => (∑ i ∈ R6, B i * ap pp (A + y • C) i) / ap dd (A + y • C)) (((∑ i ∈ R6, B i * eB A C i) * ap dd (A + 0 • C) - (∑ i ∈ R6, B i * ap pp (A + 0 • C) i) * (uu A C * ap dd A)) / ap dd (A + 0 • C) ^ 2) 0
 refine (ins (fun A p => i1 p B) h C ((d.const_mul (3/2)).mul (dS h C))).to (fun _ => rfl) ?_
 --> ⊢ -(3 / 2 * (((∑ i ∈ R6, B i * eB A C i) * ap dd (A + 0 • C) - (∑ i ∈ R6, B i * ap pp (A + 0 • C) i) * (uu A C * ap dd A)) / ap dd (A + 0 • C) ^ 2) * S0 (A + 0 • C) + 3 / 2 * ((∑ i ∈ R6, B i * ap pp (A + 0 • C) i) / ap dd (A + 0 • C)) * -(3 / 2 * uu A C * S0 A)) = … * S0 A
 simp only [zero_smul,add_zero,uu]; field_simp; /-> ⊢ -(3 * S0 A * (2 * ((∑ x ∈ R6, B x * eB A C x) * ap dd A - (∑ x ∈ R6, B x * ap pp A x) * ∑ x ∈ R6, C x * ap pp A x) + -((3 * ∑ x ∈ R6, B x * ap pp A x) * ∑ x ∈ R6, C x * ap pp A x)) * 4) = 2 * S0 A * (((2 * ∑ x ∈ R6, B x * ap pp A x) * ∑ x ∈ R6, C x * ap pp A x) * 15 - (3 * ∑ x ∈ R6, B x * eB A C x) * ap dd A * 4) -/ ring
lemma cou {W : Y → ℝ} {F : Cf → ℝ} (m : Measurable W) (w : ∀ y, 0 ≤ W y) (h : ∀ A, Po A → HI volume (fun y => W y*ga A y) (F A)) {A} (p : Po A) {a} (k : a<6) {v} (i : HI (volume.restrict (Ioi 0)) (fun t:ℝ => F (A+t^2•dl a)) v) : HI volume (fun y => ‖ln a y‖⁻¹*W y*ga A y) (2/√π*v) := by
 have j := i.ton (ν:=volume) (F:=fun p : ℝ×Y => W p.2*ga A p.2*exp (-‖ln a p.2‖^2*p.1^2)) (by fun_prop) (fun p => by have := w p.2; unfold ga; positivity) fun t => (h _ (p.dl t a)).to (fun y => by rw [gat,show qq (dl a) y=‖ln a y‖^2 by simp [qq,dl,k]]; ring_nf) rfl
 --> j : HI ((volume.restrict (Ioi 0)).prod volume) (fun p => W p.2 * ga A p.2 * rexp (-‖ln a p.2‖ ^ 2 * p.1 ^ 2)) v
 refine ((HI.mk j.i.integral_prod_right ((integral_prod_symm _ j.i).symm.trans j.e)).mul (2/√π)).to (fun y => ?_) rfl
 --> y : Y
 --> ⊢ 2 / √π * ∫ (x : ℝ) in Ioi 0, W (x, y).2 * ga A (x, y).2 * rexp (-‖ln a (x, y).2‖ ^ 2 * (x, y).1 ^ 2) = ‖ln a y‖⁻¹ * W y * ga A y
 simp only [integral_const_mul,integral_gaussian_Ioi,sqrt_div pi_pos.le,sqrt_sq (norm_nonneg _)]; /-> ⊢ 2 / √π * (W y * ga A y * (√π / ‖ln a y‖ / 2)) = ‖ln a y‖⁻¹ * W y * ga A y -/ field_simp
lemma anti {D p : ℝ} (d : 0<D) (h : 0<p) : (∀ t, HasDerivAt (fun t => t/√(D+p*t^2)) (D/((D+p*t^2)*√(D+p*t^2))) t) ∧ Tendsto (fun t => t/√(D+p*t^2)) atTop (𝓝 (√p)⁻¹) := by
 constructor
 --> ⊢ ∀ (t : ℝ), HasDerivAt (fun t => t / √(D + p * t ^ 2)) (D / ((D + p * t ^ 2) * √(D + p * t ^ 2))) t
 · intro t; have z : 0<D+p*t^2 := by positivity
   --> t : ℝ
   refine ((hasDerivAt_id' t).div ((((hasDerivAt_pow 2 t).const_mul p).const_add D).sqrt z.ne') (by positivity)).congr_deriv ?_
   --> ⊢ (1 * √(D + p * t ^ 2) - t * (p * (↑2 * t ^ (2 - 1)) / (2 * √(D + p * t ^ 2)))) / √(D + p * t ^ 2) ^ 2 = D / …
   have e := sq_sqrt z.le; have := sqrt_pos.2 z
   --> e : √(D + p * t ^ 2) ^ 2 = D + p * t ^ 2;  this : 0 < √(D + p * t ^ 2)
   generalize √(D+p*t^2)=r at *
   --> r : ℝ;  e : r ^ 2 = D + p * t ^ 2;  this : 0 < r
   --> ⊢ (1 * r - t * (p * (↑2 * t ^ (2 - 1)) / (2 * r))) / r ^ 2 = D / ((D + p * t ^ 2) * r)
   norm_num; field_simp; rw [e]; /-> ⊢ (D + p * t ^ 2 - t ^ 2 * p) * (D + t ^ 2 * p) = (D + p * t ^ 2) * D -/ ring
 --> ⊢ Tendsto (fun t => t / √(D + p * t ^ 2)) atTop (𝓝 (√p)⁻¹)
 · have := ((((tendsto_inv_atTop_zero (𝕜:=ℝ)).pow 2).const_mul D).add_const p).sqrt.inv₀ (by positivity)
   --> this : Tendsto (fun x => (√(D * x⁻¹ ^ 2 + p))⁻¹) atTop (𝓝 (√(D * 0 ^ 2 + p))⁻¹)
   rw [show D*0^2+p=p by ring] at this
   --> this : Tendsto (fun x => (√(D * x⁻¹ ^ 2 + p))⁻¹) atTop (𝓝 (√p)⁻¹)
   refine this.congr' ((eventually_gt_atTop 0).mono fun t k => ?_)
   --> t : ℝ;  k : 0 < t  ⊢ (√(D * t⁻¹ ^ 2 + p))⁻¹ = (fun t => t / √(D + p * t ^ 2)) t
   dsimp only; /-> ⊢ (√(D * t⁻¹ ^ 2 + p))⁻¹ = t / √(D + p * t ^ 2) -/ rw [show D*t⁻¹^2+p=(D+p*t^2)/t^2 by field_simp,sqrt_div (by positivity),sqrt_sq k.le,inv_div]
lemma ftc {f g : ℝ → ℝ} {v} (d : ∀ t, HasDerivAt f (g t) t) (p : ∀ t, 0 ≤ g t) (l : Tendsto f atTop (𝓝 v)) : HI (volume.restrict (Ioi 0)) g (v-f 0) :=
 ⟨integrableOn_Ioi_deriv_of_nonneg' (fun t _ => d t) (fun t _ => p t) l,integral_Ioi_of_hasDerivAt_of_nonneg' (fun t _ => d t) (fun t _ => p t) l⟩
lemma o1 {D p : ℝ} (d : 0<D) (h : 0<p) (z : ℝ) : HI (volume.restrict (Ioi 0)) (fun t => z/((D+p*t^2)*√(D+p*t^2))) (z/(D*√p)) :=
 ((ftc (anti d h).1 (fun t => by positivity) (anti d h).2).mul (z/D)).to (fun t => by field_simp) (by ring)
lemma o2 {D p q e c : ℝ} (d : 0<D) (h : 0<p) (k : ∀ t:ℝ, 0<q+e*t^2) (r : c^2-(p*q-D*e)=0) (z : ℝ) : HI (volume.restrict (Ioi 0)) (fun t => z/((D+p*t^2)*√(q+e*t^2))) (z*asc (c*(1/√p)*(1/√q))/(√p*√q*√D)) := by
 have pq : 0<q := by simpa using k 0
 have P (t:ℝ) : 0<D+p*t^2 := by positivity
 have E (t) : 1-(c/√q*(t/√(D+p*t^2)))^2=(√D*√(q+e*t^2)/(√q*√(D+p*t^2)))^2 := by
  simp only [mul_pow,div_pow,sq_sqrt pq.le,sq_sqrt d.le,sq_sqrt (k t).le,sq_sqrt (P t).le]; field_simp; /-> ⊢ q * (D + t ^ 2 * p) - c ^ 2 * t ^ 2 = D * (q + t ^ 2 * e) -/ linear_combination -t^2*r
 by_cases c0 : c=0
 --> c0 : c = 0
 · refine (o1 d h (z*√D/√q)).to (fun t => ?_) ?_
   --> t : ℝ
   --> ⊢ z * √D / √q / ((D + p * t ^ 2) * √(D + p * t ^ 2)) = z / ((D + p * t ^ 2) * √(q + e * t ^ 2))
   · rw [show q+e*t^2=q*(D+p*t^2)/D by subst c0; field_simp; linear_combination t^2*r,sqrt_div' _ d.le,sqrt_mul pq.le]; /-> ⊢ z * √D / √q / ((D + p * t ^ 2) * √(D + p * t ^ 2)) = z / ((D + p * t ^ 2) * (√q * √(D + p * t ^ 2) / √D)) -/ field_simp
   --> ⊢ z * √D / √q / (D * √p) = z * asc (c * (1 / √p) * (1 / √q)) / (√p * √q * √D)
   · simp [asc,c0]; field_simp; /-> ⊢ z * √D ^ 2 = z * D -/ rw [sq_sqrt d.le]
 --> c0 : ¬c = 0
 have dv (t) : HasDerivAt (fun t => arcsin (c/√q*(t/√(D+p*t^2)))/(c*√D)) (1/((D+p*t^2)*√(q+e*t^2))) t := by
  have := k t
  --> this : 0 < q + e * t ^ 2
  have n : 0<1-(c/√q*(t/√(D+p*t^2)))^2 := by rw [E]; /-> ⊢ 0 < (√D * √(q + e * t ^ 2) / (√q * √(D + p * t ^ 2))) ^ 2 -/ positivity
  refine (((hasDerivAt_arcsin (by intro x; rw [x] at n; norm_num at n) (by intro x; rw [x] at n; norm_num at n)).comp t (((anti d h).1 t).const_mul (c/√q))).div_const _).congr_deriv ?_
  --> ⊢ 1 / √(1 - (c / √q * (t / √(D + p * t ^ 2))) ^ 2) * (c / √q * (D / ((D + p * t ^ 2) * √(D + p * t ^ 2)))) / (c * √D) = 1 / …
  rw [E,sqrt_sq (by positivity)]; field_simp; /-> ⊢ D = √D ^ 2 -/ rw [sq_sqrt d.le]
 refine ((ftc dv (fun t => by positivity) (((continuous_arcsin.tendsto _).comp ((anti d h).2.const_mul _)).div_const _)).mul z).to (fun t => by ring) ?_
 --> ⊢ z * (arcsin (c / √q * (√p)⁻¹) / (c * √D) - arcsin (c / √q * (0 / √(D + p * 0 ^ 2))) / (c * √D)) = z * asc (c * (1 / √p) * (1 / √q)) / (√p * √q * √D)
 rw [asc,if_neg (by positivity)]; simp only [zero_div,mul_zero,arcsin_zero,sub_zero]; /-> ⊢ z * (arcsin (c / √q * (√p)⁻¹) / (c * √D)) = z * (arcsin (c * (1 / √p) * (1 / √q)) / (c * (1 / √p) * (1 / √q))) / (√p * √q * √D) -/ field_simp
def J0 (A : Cf) (a : ℕ) := 2/√π*Z0/(ap dd A*√(ap pp A a))
lemma j0 {A} (h : Po A) {a} (k : a<6) : HI volume (fun y => ‖ln a y‖⁻¹*ga A y) (J0 A a) :=
 (cou (W:=fun _ => 1) (F:=S0) (by fun_prop) (by simp) (fun A p => by simpa using i0 p) h k ((o1 h.2.2 (h.p k) Z0).to (fun t => by rw [S0,ddl _ _ k]) rfl)).to (by simp) (by unfold J0; /-> ⊢ 2 / √π * (Z0 / (ap dd A * √(ap pp A a))) = 2 / √π * Z0 / (ap dd A * √(ap pp A a)) -/ ring)
lemma j1 {A} (h : Po A) {a} (k : a<6) (B) : HI volume (fun y => ‖ln a y‖⁻¹*qq B y*ga A y) (J0 A a*(uu A B+eB A B a/(2*ap pp A a))) := by
 have p := h.p k; have d := h.2.2
 --> p : 0 < ap pp A a;  d : 0 < ap dd A
 refine (ins (fun A p => j0 p k) h B ((hasDerivAt_const _ _).div ((dD h B).fun_mul ((dP A B k).sqrt (by simpa using p.ne'))) (by simp only [zero_smul,add_zero]; positivity))).to (fun _ => rfl) ?_
 --> ⊢ -((0 * (ap dd (A + 0 • B) * √(ap pp (A + 0 • B) a)) - 2 / √π * Z0 * (uu A B * ap dd A * √(ap pp (A + 0 • B) a) + ap dd (A + 0 • B) * (eB A B a / (2 * √(ap pp (A + 0 • B) a))))) / (ap dd (A + 0 • B) * √(ap pp (A + 0 • B) a)) ^ 2) = J0 A a * …
 simp only [zero_smul,add_zero,J0]; field_simp; simp only [sq_sqrt p.le]; /-> ⊢ -((0 * ap pp A a * √π - Z0 * (ap pp A a * 2 * uu A B + eB A B a)) * ap pp A a) = ap pp A a * Z0 * (2 * uu A B * ap pp A a + eB A B a) -/ ring
def ww (A : Cf) (a) := zz a*(1/√(ap pp A a))
def sc (A : Cf) (a b) := asc (ap cc A a b*(1/√(ap pp A a))*(1/√(ap pp A b)))
def ch (a : ℕ) : ℝ := if a<3 then -2 else 1/5
lemma zch (a) : zz a=ch a*(2/√π) := rfl
def VV (y : Y) := ∑ a∈R6, ch a*‖ln a y‖⁻¹
lemma tri (n) (c : Cf) (k : ℕ → Cf) (h : ∀ i<n, ∀ j<n, k i j=k j i) : ∑ i∈Finset.range n, ∑ j∈Finset.range n, c i*(c j*k i j)=∑ i∈Finset.range n, c i*(c i*k i i+2*∑ j∈Finset.range i, c j*k i j) := by
 induction n with
 --> h : ∀ i < 0, ∀ j < 0, k i j = k j i
 --> ⊢ ∑ i ∈ Finset.range 0, ∑ j ∈ Finset.range 0, c i * (c j * k i j) = ∑ i ∈ Finset.range 0, …
 | zero => simp
 | succ n I =>
  --> I : (∀ i < n, ∀ j < n, k i j = k j i) → ∑ i ∈ Finset.range n, ∑ j ∈ Finset.range n, c i * (c j * k i j) = ∑ i ∈ Finset.range n, c i * (c i * k i i + 2 * ∑ j ∈ Finset.range i, c j * k i j)
  --> h : ∀ i < n + 1, ∀ j < n + 1, k i j = k j i
  --> ⊢ ∑ i ∈ Finset.range (n + 1), ∑ j ∈ Finset.range (n + 1), c i * (c j * k i j) = ∑ i ∈ Finset.range (n + 1), …
  simp only [Finset.sum_range_succ,Finset.sum_add_distrib]
  --> ⊢ ∑ x ∈ Finset.range n, ∑ j ∈ Finset.range n, c x * (c j * k x j) + ∑ j ∈ Finset.range n, c n * (c j * k n j) + (∑ x ∈ Finset.range n, c x * (c n * k x n) + c n * (c n * k n n)) = ∑ i ∈ Finset.range n, … + c n * (c n * k n n + 2 * ∑ j ∈ Finset.range n, c j * k n j)
  rw [I (by grind),Finset.sum_congr rfl (f:=fun i => c i*(c n*k i n)) (g:=fun i => c n*(c i*k n i)) (fun i m => by rw [h i (by grind) n (by omega)]; ring),← Finset.mul_sum]; /-> ⊢ … + c n * ∑ i ∈ Finset.range n, c i * k n i + (c n * ∑ i ∈ Finset.range n, c i * k n i + c n * (c n * k n n)) = ∑ i ∈ Finset.range n, c i * (c i * k i i + 2 * ∑ j ∈ Finset.range i, c j * k i j) + … -/ ring
lemma j2 {A} (h : Po A) : HI volume (fun y => VV y^2*ga A y) (Z0/√(ap dd A)*∑ a∈R6, ww A a*(ww A a*(π/2)+2*∑ b∈Finset.range a, ww A b*sc A a b)) := by
 have I {a b} (k : a<6) (l : b<6) := cou (by fun_prop) (fun y => by positivity) (fun A p => j0 p l) h k ((o2 h.2.2 (h.p k) (fun t => pdl A _ k l ▸ (h.dl t a).p l) (cce A k l) (2/√π*Z0)).to (fun t => by rw [J0,ddl _ _ k,pdl _ _ k l]) rfl)
 --> I : ∀ {a b : ℕ}, a < 6 → b < 6 → HI volume (fun y => ‖ln a y‖⁻¹ * ‖ln b y‖⁻¹ * ga A y) (2 / √π * (2 / √π * Z0 * asc (ap cc A a b * (1 / √(ap pp A a)) * (1 / √(ap pp A b))) / (√(ap pp A a) * √(ap pp A b) * √(ap dd A))))
 have e := tri 6 (ww A) (sc A) fun a k b l => by
  --> a : ℕ;  k : a < 6;  b : ℕ;  l : b < 6  ⊢ sc A a b = sc A b a
  have : ap cc A a b=ap cc A b a := by interval_cases a <;> interval_cases b <;> rfl
  rw [sc,sc,this,mul_right_comm]
 --> e : ∑ i ∈ Finset.range 6, ∑ j ∈ Finset.range 6, ww A i * (ww A j * sc A i j) = ∑ i ∈ Finset.range 6, ww A i * (ww A i * sc A i i + 2 * ∑ j ∈ Finset.range i, ww A j * sc A i j)
 have f (a) (k : a<6) : sc A a a=π/2 := by
  have e : ap cc A a a=ap pp A a := by interval_cases a <;> rfl
  rw [sc,e,mul_assoc,div_mul_div_comm,mul_self_sqrt (h.p k).le]; /-> ⊢ asc (ap pp A a * (1 * 1 / ap pp A a)) = π / 2 -/ simp [asc,(h.p k).ne']
 replace e := e.trans (Finset.sum_congr rfl (g:=fun a => ww A a*(ww A a*(π/2)+2*∑ b∈Finset.range a, ww A b*sc A a b)) fun a k => by rw [f a (Finset.mem_range.1 k)])
 --> e : … = ∑ a ∈ Finset.range 6, ww A a * (ww A a * (π / 2) + 2 * ∑ b ∈ Finset.range a, ww A b * sc A a b)
 rw [← e]
 --> ⊢ HI volume (fun y => VV y ^ 2 * ga A y) (Z0 / √(ap dd A) * ∑ i ∈ Finset.range 6, ∑ j ∈ Finset.range 6, ww A i * (ww A j * sc A i j))
 refine (HI.sum R6 fun a k => HI.sum R6 fun b l => (I (Finset.mem_range.1 k) (Finset.mem_range.1 l)).mul (ch a*ch b)).to (fun y => by simp only [VV,s6]; ring) ?_
 --> ⊢ ∑ i ∈ R6, ∑ i_1 ∈ R6, ch i * ch i_1 * (2 / √π * (2 / √π * Z0 * asc (ap cc A i i_1 * (1 / √(ap pp A i)) * (1 / √(ap pp A i_1))) / (√(ap pp A i) * √(ap pp A i_1) * √(ap dd A)))) = Z0 / √(ap dd A) * …
 simp only [Finset.mul_sum,ww,zch,sc]; congr! 2; /-> x✝¹ : ℕ;  a✝¹ : x✝¹ ∈ Finset.range 6;  x✝ : ℕ;  a✝ : x✝ ∈ Finset.range 6  ⊢ ch x✝¹ * ch x✝ * (2 / √π * (2 / √π * Z0 * asc (ap cc A x✝¹ x✝ * (1 / √(ap pp A x✝¹)) * (1 / √(ap pp A x✝))) / (√(ap pp A x✝¹) * √(ap pp A x✝) * √(ap dd A)))) = Z0 / √(ap dd A) * (ch x✝¹ * (2 / √π) * (1 / √(ap pp A x✝¹)) * (ch x✝ * (2 / √π) * (1 / √(ap pp A x✝)) * asc (ap cc A x✝¹ x✝ * (1 / √(ap pp A x✝¹)) * (1 / √(ap pp A x✝))))) -/ ring
def ta (A : Cf) := 6*(374001/364340)*(A 0+A 1+A 2)+12*(A 3+A 4+A 5)
def hg (m : ℝ) (A : Cf) (y : Y) := (ta A-m-qq (ap bb A) y+VV y)*ga A y
lemma gadd (A B y) : ga (A+B) y=ga A y*ga B y := by simpa [ga] using gat A B 1 y
lemma K1 (i j s) (h : Po (At i 0+At j s)) : HI volume (fun y => hg up (At i 0) y*ga (At j s) y+ga (At i 0) y*hg up (At j s) y) (Z0*k1 i j s) := by
 refine (((((i0 h).mul (Tt i 0+Tt j s-2*up)).sub (i1 h (Bt i 0))).sub (i1 h (Bt j s))).add (HI.sum R6 fun a k => (j0 h (Finset.mem_range.1 k)).mul (2*ch a))).to (fun y => ?_) ?_
 --> y : Y
 --> ⊢ (Tt i 0 + Tt j s - 2 * up) * ga (At i 0 + At j s) y - qq (Bt i 0) y * ga (At i 0 + At j s) y - qq (Bt j s) y * ga (At i 0 + At j s) y + ∑ i_1 ∈ R6, 2 * ch i_1 * (‖ln i_1 y‖⁻¹ * ga (At i 0 + At j s) y) = …
 · simp only [hg,gadd,VV,s6,show ∀ i s, Bt i s=ap bb (At i s) from fun _ _ => rfl,Tt,ta]; ring
 --> ⊢ (Tt i 0 + Tt j s - 2 * up) * S0 (At i 0 + At j s) - 3 / 2 * uu (At i 0 + At j s) (Bt i 0) * S0 (At i 0 + At j s) - 3 / 2 * uu (At i 0 + At j s) (Bt j s) * S0 (At i 0 + At j s) + ∑ i_1 ∈ R6, 2 * ch i_1 * J0 (At i 0 + At j s) i_1 = Z0 * k1 i j s
 · set A := At i 0+At j s
   --> ⊢ (Tt i 0 + Tt j s - 2 * up) * S0 A - 3 / 2 * uu A (Bt i 0) * S0 A - 3 / 2 * uu A (Bt j s) * S0 A + ∑ i ∈ R6, 2 * ch i * J0 A i = Z0 * k1 i j s
   change _=Z0*((Tt i 0+Tt j s-2*up-3/2*(uu A (Bt i 0)+uu A (Bt j s)))/(ap dd A*√(ap dd A))+2*(∑ a∈R6, zz a/√(ap pp A a))/ap dd A)
   --> ⊢ … = Z0 * ((Tt i 0 + Tt j s - 2 * up - 3 / 2 * (uu A (Bt i 0) + uu A (Bt j s))) / (ap dd A * √(ap dd A)) + (2 * ∑ a ∈ R6, zz a / √(ap pp A a)) / ap dd A)
   simp only [s6,S0,J0,zch]; ring
lemma K2 (i j s) (h : Po (At i 0+At j s)) : HI volume (fun y => hg mid (At i 0) y*hg mid (At j s) y-rad*(ga (At i 0) y*ga (At j s) y)) (Z0*k2 i j s) := by
 let f := Tt i 0-mid; let g := Tt j s-mid
 refine (((((((i0 h).mul (f*g-rad)).sub ((i1 h (Bt i 0)).mul g)).sub ((i1 h (Bt j s)).mul f)).add (i2 h (Bt i 0) (Bt j s))).add (j2 h)).add (HI.sum R6 fun a k => ((((j0 h (Finset.mem_range.1 k)).mul (f+g)).sub (j1 h (Finset.mem_range.1 k) (Bt i 0))).sub (j1 h (Finset.mem_range.1 k) (Bt j s))).mul (ch a))).to (fun y => ?_) ?_
 --> y : Y
 --> ⊢ (f * g - rad) * ga (At i 0 + At j s) y - g * (qq (Bt i 0) y * ga (At i 0 + At j s) y) - f * (qq (Bt j s) y * ga (At i 0 + At j s) y) + qq (Bt i 0) y * qq (Bt j s) y * ga (At i 0 + At j s) y + VV y ^ 2 * ga (At i 0 + At j s) y + ∑ i_1 ∈ R6, ch i_1 * ((f + g) * (‖ln i_1 y‖⁻¹ * ga (At i 0 + At j s) y) - ‖ln i_1 y‖⁻¹ * qq (Bt i 0) y * ga (At i 0 + At j s) y - ‖ln i_1 y‖⁻¹ * qq (Bt j s) y * ga (At i 0 + At j s) y) = …
 · simp only [f,g,hg,gadd,VV,s6,show ∀ i s, Bt i s=ap bb (At i s) from fun _ _ => rfl,show ∀ i s, Tt i s=ta (At i s) from fun _ _ => rfl]; ring
 · set A := At i 0+At j s; set B := Bt i 0; set C := Bt j s
   --> ⊢ (f * g - rad) * S0 A - g * (3 / 2 * uu A B * S0 A) - f * (3 / 2 * uu A C * S0 A) + (15 / 4 * uu A B * uu A C - (3 / 2 * ∑ a ∈ R6, B a * eB A C a) / ap dd A) * S0 A + Z0 / √(ap dd A) * ∑ a ∈ R6, ww A a * (ww A a * (π / 2) + 2 * ∑ b ∈ Finset.range a, ww A b * sc A a b) + ∑ i ∈ R6, ch i * ((f + g) * J0 A i - J0 A i * (uu A B + eB A B i / (2 * ap pp A i)) - J0 A i * (uu A C + eB A C i / (2 * ap pp A i))) = Z0 * k2 i j s
   set T := ∑ a∈R6, ww A a*(ww A a*(π/2)+2*∑ b∈Finset.range a, ww A b*sc A a b)
   --> ⊢ … + Z0 / √(ap dd A) * T + … = Z0 * k2 i j s
   change _=Z0*(((f-3/2*uu A B)*(g-3/2*uu A C)-rad+3/2*(uu A B*uu A C-(∑ a∈R6, B a*eB A C a)/ap dd A))/(ap dd A*√(ap dd A))+(∑ a∈R6, ww A a*(f+g-uu A B-uu A C-(eB A C a+eB A B a)/(2*ap pp A a)))/ap dd A+T/√(ap dd A))
   --> ⊢ … = Z0 * (((f - 3 / 2 * uu A B) * (g - 3 / 2 * uu A C) - rad + 3 / 2 * (uu A B * uu A C - (∑ a ∈ R6, B a * eB A C a) / ap dd A)) / (ap dd A * √(ap dd A)) + (∑ a ∈ R6, ww A a * (f + g - uu A B - uu A C - (eB A C a + eB A B a) / (2 * ap pp A a))) / ap dd A + T / √(ap dd A))
   simp only [s6,S0,J0,ww,zch]; clear_value T f g; ring
open Numerics
abbrev Ix := Fin 4×Fin 3
def dr (j : Ix) : Y := ![Pi.single 0 (ee j.2),Pi.single 1 (ee j.2),Pi.single 2 (ee j.2),fun _ => ee j.2] j.1
def wt (j : Ix) : ℝ := ![1,1,1,9661/364340] j.1
def pd (j : Ix) (f : Y → ℝ) (y : Y) := fderiv ℝ f y (dr j)
notation "Sm" => ContDiff ℝ (⊤:ℕ∞)
lemma spd {f} (s : Sm f) (j) : Sm (pd j f) := (s.fderiv_right (by simp)).clm_apply contDiff_const
lemma pmul {f g : Y → ℝ} (s : Sm f) (t : Sm g) (j y) : pd j (fun y => f y*g y) y=f y*pd j g y+g y*pd j f y := by
 simp [pd,fderiv_fun_mul (s.differentiable (by simp) y) (t.differentiable (by simp) y)]
def HH (f : Y → ℝ) (y) := VV y*f y-∑ j, wt j*pd j (pd j f) y
def en (f : Y → ℝ) (y) := (∑ j, wt j*pd j f y^2)+VV y*f y^2
lemma sx (f : Ix → ℝ) : ∑ j, f j=∑ k, (f (0,k)+f (1,k)+f (2,k)+f (3,k)) := by simp [Fintype.sum_prod_type_right,Fin.sum_univ_four]
structure Te (f : Y → ℝ) : Prop where
 s : Sm f
 c : HasCompactSupport f
lemma Te.i {f g : Y → ℝ} (t : Te f) (c : Continuous g) : Integrable fun y => g y*f y := (c.mul t.s.continuous).integrable_of_hasCompactSupport t.c.mul_left
lemma Te.d {f} (t : Te f) (j) : Te (pd j f) := ⟨spd t.s j,t.c.fderiv_apply ℝ _⟩
lemma Te.n {f} (t : Te f) : Integrable fun y => f y^2 := by simpa only [sq] using t.i t.s.continuous
lemma Te.r {f} (t : Te f) {a} (k : a<6) : Integrable fun y => ‖ln a y‖⁻¹*f y := by
 have := (j0 (A:=fun _ => 1) (by norm_num [Po,ap,pp,dd]) k).i.locallyIntegrable.integrable_smul_right_of_hasCompactSupport (g:=fun y => (ga (fun _ => 1) y)⁻¹*f y) (((cga _).inv₀ fun _ => exp_ne_zero _).mul t.s.continuous) t.c.mul_left
 --> this : Integrable (fun x => (‖ln a x‖⁻¹ * ga (fun x => 1) x) • ((ga (fun x => 1) x)⁻¹ * f x)) volume
 simpa [mul_assoc,ga] using this
lemma Te.e {f} (t : Te f) : Integrable (en f) :=
 (((HI.sum .univ fun j _ => (hi (t.d j).n).mul (wt j)).add (HI.sum R6 fun a k => (hi ((Te.mk (t.s.mul t.s) t.c.mul_left).r (Finset.mem_range.1 k))).mul (ch a))).to (fun y => by simp only [en,VV,s6]; ring) rfl).i
lemma ibp {f u} (s : Sm f) (t : Te u) : HI volume (fun y => ∑ j, wt j*(pd j f y*pd j u y+pd j (pd j f) y*u y)) 0 := by
 refine (HI.sum .univ fun j _ => ((hi ((t.d j).i (spd s j).continuous)).add (hi (t.i (spd (spd s j) j).continuous))).mul (wt j)).to (fun _ => rfl) (Finset.sum_eq_zero fun j _ => ?_)
 --> j : Ix;  x✝ : j ∈ Finset.univ
 --> ⊢ wt j * ((∫ (x : Y), pd j f x * pd j u x) + ∫ (x : Y), pd j (pd j f) x * u x) = 0
 have : ∫ y, pd j f y*pd j u y= -∫ y, pd j (pd j f) y*u y := integral_mul_fderiv_eq_neg_fderiv_mul_of_integrable (t.i (spd (spd s j) j).continuous) ((t.d j).i (spd s j).continuous) (t.i (spd s j).continuous) (fun y _ => (spd s j).differentiable (by simp) y) (fun y _ => t.s.differentiable (by simp) y)
 simp [this]
def QQ (m : ℝ) (f : Y → ℝ) := (∫ y, en f y)-m*∫ y, f y^2
lemma Te.q {f} (t : Te f) (m) : HI volume (fun y => en f y-m*f y^2) (QQ m f) := (hi t.e).sub ((hi t.n).mul m)
lemma gap {f g} (s : Te f) (t : Te g) (n : QQ (-9/4) g<0) {b} (h : HI volume (fun y => (HH f y+9/4*f y)*g y) b) : QQ (-9/4) f*QQ (-9/4) g ≤ b^2 := by
 obtain ⟨L,l,k⟩ := (IsCompact.union s.c t.c).isBounded.subset_ball_lt 2 0
 --> L : ℝ;  l : 2 < L;  k : tsupport f ∪ tsupport g ⊆ Metric.ball 0 L
 obtain ⟨G,cG,H⟩ := gap3 L l
 --> G : Y → ℝ;  cG : Continuous G
 --> H : ∀ (f : Y → ℝ), ContDiff ℝ 1 f → (∀ y ∈ tsupport f, ‖y‖ < L) → (∀ (i : Fin 3), Integrable (h3 f i) volume) → (∫ (y : Fin 3 → Space), G y * f y ∂Measure.pi fun x => bl L) = 0 → -(3 / 2) * ∫ (y : Y), f y ^ 2 ≤ ∑ i, ∫ (y : Y), h3 f i y
 let μ := Measure.pi fun _ : Fin 3 => bl L
 have I {f} (s : Te f) : Integrable (fun y => G y*f y) μ := by unfold μ; rw [← Measure.restrict_pi_pi]; /-> ⊢ Integrable (fun y => G y * f y) ((Measure.pi fun x => volume).restrict (univ.pi fun i => Metric.closedBall 0 L)) -/ exact (s.i cG).restrict
 have K (p q : ℝ) (o : p*(∫ y, G y*f y ∂μ)+q*(∫ y, G y*g y ∂μ)=0) : 0 ≤ p^2*QQ (-9/4) f+q^2*QQ (-9/4) g+2*p*q*(b+0) := by
  let u y := p*f y+q*g y
  have U : Te u := ⟨(contDiff_const.mul s.s).add (contDiff_const.mul t.s),s.c.mul_left.add t.c.mul_left⟩
  have J (i) : Integrable (h3 u i) := by
   refine (((((HI.sum .univ fun k _ => hi (U.d (i.castSucc,k)).n).sub ((hi ((Te.mk (U.s.mul U.s) U.c.mul_left).r (a:=i) (by omega))).mul 2)).add ((hi U.n).mul (1/4)))).to (fun y => ?_) rfl).i
   --> y : Y
   --> ⊢ ∑ i_1, pd (i.castSucc, i_1) u y ^ 2 - 2 * (‖ln (↑i) y‖⁻¹ * (u y * u y)) + 1 / 4 * u y ^ 2 = h3 u i y
   fin_cases i <;> simp [h3,pd,dr,ln] <;> ring
  have a := H u (U.s.of_le (by simp)) (fun y m => by simpa using k ((tsupport_add (fun y => p*f y) (fun y => q*g y) m).imp (fun h => tsupport_mul_subset_right h) fun h => tsupport_mul_subset_right h)) J (((((hi (I s)).mul p).add ((hi (I t)).mul q)).eq fun y => by simp only [u]; ring).trans o)
  --> a : -(3 / 2) * ∫ (y : Y), u y ^ 2 ≤ ∑ i, ∫ (y : Y), h3 u i y
  have d (j y) : pd j u y=p*pd j f y+q*pd j g y := by
   unfold pd; rw [(((s.s.differentiable (by simp) y).hasFDerivAt.const_mul p).fun_add ((t.s.differentiable (by simp) y).hasFDerivAt.const_mul q)).fderiv]; /-> ⊢ (p • fderiv ℝ f y + q • fderiv ℝ g y) (dr j) = p * (fderiv ℝ f y) (dr j) + q * (fderiv ℝ g y) (dr j) -/ rfl
  have e := (U.q (-9/4)).le ((((s.q (-9/4)).mul (p^2)).add ((t.q (-9/4)).mul (q^2))).add ((h.add (ibp s.s t)).mul (2*p*q))) fun y => le_of_eq (by simp only [en,d,HH,sx,Fin.sum_univ_three]; simp only [u]; /-> y : Y  ⊢ (long) -/ ring)
  --> e : QQ (-9 / 4) u ≤ p ^ 2 * QQ (-9 / 4) f + q ^ 2 * QQ (-9 / 4) g + 2 * p * q * (b + 0)
  have c := ((HI.sum .univ fun i _ => hi (J i)).add ((hi U.n).mul (3/2))).le (U.q (-9/4)) fun y => by
   --> y : Y  ⊢ ∑ i, h3 u i y + 3 / 2 * u y ^ 2 ≤ en u y - -9 / 4 * u y ^ 2
   have : 0 ≤ (‖ln 3 y‖⁻¹+‖ln 4 y‖⁻¹+‖ln 5 y‖⁻¹)*u y^2/5+9661/364340*∑ k, pd (3,k) u y^2 := by positivity
   refine sub_nonneg.1 (this.trans_eq ?_)
   --> ⊢ (‖ln 3 y‖⁻¹ + ‖ln 4 y‖⁻¹ + ‖ln 5 y‖⁻¹) * u y ^ 2 / 5 + 9661 / 364340 * ∑ k, pd (3, k) u y ^ 2 = en u y - -9 / 4 * u y ^ 2 - (∑ i, h3 u i y + 3 / 2 * u y ^ 2)
   simp [en,h3,sx,Fin.sum_univ_three,pd,dr,wt,VV,s6,ln,ch]; ring
  --> c : (∑ i, ∫ (x : Y), h3 u i x) + 3 / 2 * ∫ (x : Y), u x ^ 2 ≤ QQ (-9 / 4) u
  linarith
 generalize (∫ y, G y*f y ∂μ)=x at K; generalize (∫ y, G y*g y ∂μ)=z at K
 --> x z : ℝ
 --> K : ∀ (p q : ℝ), p * x + q * z = 0 → 0 ≤ p ^ 2 * QQ (-9 / 4) f + q ^ 2 * QQ (-9 / 4) g + 2 * p * q * (b + 0)
 have : z≠0 := fun e => by have := K 0 1 (by simp [e]); /-> e : z = 0;  this : 0 ≤ 0 ^ 2 * QQ (-9 / 4) f + 1 ^ 2 * QQ (-9 / 4) g + 2 * 0 * 1 * (b + 0)  ⊢ False -/ linarith
 have := mul_nonneg (K 1 (-x/z) (by field_simp; ring)) (neg_nonneg.2 n.le)
 --> this : 0 ≤ (1 ^ 2 * QQ (-9 / 4) f + (-x / z) ^ 2 * QQ (-9 / 4) g + 2 * 1 * (-x / z) * (b + 0)) * -QQ (-9 / 4) g
 nlinarith [sq_nonneg (-x/z*QQ (-9/4) g+b)]
lemma lim0 {f c : Y → ℝ} (i : Integrable f) (t : Te c) : (∀ e:ℝ, Integrable fun y => c (e•y)*f y) ∧ Continuous fun e:ℝ => ∫ y, c (e•y)*f y := by
 have k := t.s.continuous
 --> k : Continuous c
 obtain ⟨C,h⟩ := t.c.exists_bound_of_continuous k
 --> C : ℝ;  h : ∀ (x : Y), ‖c x‖ ≤ C
 have I (e:ℝ) : Integrable fun y => c (e•y)*f y := i.bdd_mul (Continuous.aestronglyMeasurable (by fun_prop)) (.of_forall fun y => h _)
 exact ⟨I,continuous_of_dominated (fun e => (I e).1) (fun e => .of_forall fun y => by rw [norm_mul]; gcongr; exact h _) (i.norm.const_mul C) (.of_forall fun y => by fun_prop)⟩
def bu : ContDiffBump (0:Space) := ⟨1,2,one_pos,one_lt_two⟩
lemma bu0 : bu 0=1 := bu.one_of_mem_closedBall (by simp [bu])
def xi (y : Y) := ∏ i, bu (y i)
lemma xi0 : xi 0=1 := by simp [xi,bu0]
lemma txi : Te xi := ⟨contDiff_prod fun i _ => bu.contDiff.comp (by fun_prop),.intro (isCompact_closedBall 0 2) fun y h => by
 --> ⊢ xi y = 0
 rw [mem_closedBall_zero_iff,pi_norm_le_iff_of_nonneg two_pos.le] at h; push Not at h
 --> h : ∃ i, 2 < ‖y i‖
 obtain ⟨i,h⟩ := h
 --> i : Fin 3;  h : 2 < ‖y i‖
 exact Finset.prod_eq_zero (Finset.mem_univ i) (bu.zero_of_le_dist (by simpa [bu] using h.le))⟩
def cut (f : Y → ℝ) (e : ℝ) (y : Y) := xi (e•y)*f y
lemma tcut {f} (s : Sm f) {e:ℝ} (h : e≠0) : Te (cut f e) := ⟨(txi.s.comp (by fun_prop)).mul s,(txi.c.comp_smul h).mul_right⟩
lemma lcut {f m v} (s : Sm f) (n : Integrable fun y => f y^2) (h : HI volume (fun y => (HH f y-m*f y)*f y) v) : Tendsto (fun e => QQ m (cut f e)) (𝓝[≠] 0) (𝓝 v) := by
 have a := lim0 h.i ⟨txi.s.mul txi.s,txi.c.mul_left⟩
 --> a : (∀ (e : ℝ), Integrable (fun y => xi (e • y) * xi (e • y) * ((HH f y - m * f y) * f y)) volume) ∧ Continuous fun e => ∫ (y : Y), xi (e • y) * xi (e • y) * ((HH f y - m * f y) * f y)
 have b (j) := lim0 n ⟨(txi.d j).s.mul (txi.d j).s,(txi.d j).c.mul_left⟩
 --> b : ∀ (j : Ix), (∀ (e : ℝ), Integrable (fun y => pd j xi (e • y) * pd j xi (e • y) * f y ^ 2) volume) ∧ Continuous fun e => ∫ (y : Y), pd j xi (e • y) * pd j xi (e • y) * f y ^ 2
 have c := (a.2.add (continuous_finset_sum .univ fun j _ => ((continuous_pow 2).const_mul (wt j)).mul (b j).2)).tendsto' 0 v (by simp [xi0,h.e])
 --> c : Tendsto ((fun e => ∫ (y : Y), xi (e • y) * xi (e • y) * ((HH f y - m * f y) * f y)) + fun a => ∑ i, ((fun x => wt i * x ^ 2) * fun e => ∫ (y : Y), pd i xi (e • y) * pd i xi (e • y) * f y ^ 2) a) (𝓝 0) (𝓝 v)
 refine (c.mono_left nhdsWithin_le_nhds).congr' (eventually_nhdsWithin_of_forall fun e k => ?_)
 --> e : ℝ;  k : e ∈ {0}ᶜ
 --> ⊢ ((fun e => ∫ (y : Y), xi (e • y) * xi (e • y) * ((HH f y - m * f y) * f y)) + fun a => ∑ i, ((fun x => wt i * x ^ 2) * fun e => ∫ (y : Y), pd i xi (e • y) * pd i xi (e • y) * f y ^ 2) a) e = (fun e => QQ m (cut f e)) e
 have t := tcut s k
 --> t : Te (cut f e)
 have d {f} (s : Sm f) (j y) : pd j (cut f e) y=xi (e•y)*pd j f y+f y*(e*pd j xi (e•y)) := by
  unfold cut; rw [pmul (f:=fun y => xi (e•y)) (txi.s.comp (by fun_prop)) s]; /-> ⊢ xi (e • y) * pd j f y + f y * pd j (fun y => xi (e • y)) y = … -/ simp [pd,fderiv_comp_smul]
 refine Eq.trans (Eq.trans (add_zero _).symm ((((hi (a.1 e)).add (HI.sum .univ fun j _ => (hi ((b j).1 e)).mul (wt j*e^2))).add (ibp s (tcut t.s k))).eq fun y => ?_).symm) (t.q m).e
 --> y : Y
 --> ⊢ … + ∑ i, wt i * e ^ 2 * (pd i xi (e • y) * pd i xi (e • y) * f y ^ 2) + ∑ j, wt j * (pd j f y * pd j (cut (cut f e) e) y + pd j (pd j f) y * cut (cut f e) e y) = en (cut f e) y - m * cut f e y ^ 2
 simp only [en,d s,d t.s,cut,HH,sx,Fin.sum_univ_three]; ring
lemma temple {f g} {l v : ℝ} (s : Sm f) (n : Integrable fun y => f y^2) (hl : l< -9/4) (h : HI volume (fun y => (HH f y-l*f y)*(HH f y+9/4*f y)) v) (nv : v<0) (t : Te g) : 0 ≤ QQ l g := by
 have cf := s.continuous
 --> cf : Continuous f
 let r y := HH f y+9/4*f y
 have mr : Measurable r := by have := fun j => (spd (spd s j) j).continuous.measurable; unfold r HH VV; /-> this : ∀ (j : Ix), Measurable (pd j (pd j f))  ⊢ Measurable fun y => (∑ a ∈ R6, ch a * ‖ln a y‖⁻¹) * f y - ∑ j, wt j * pd j (pd j f) y + 9 / 4 * f y -/ fun_prop
 obtain ⟨d,rfl⟩ : ∃ d, l= -9/4-d := ⟨-9/4-l,by ring⟩
 --> ⊢ 0 ≤ QQ (-9 / 4 - d) g
 have p : 0<d := by linarith
 have F := (memLp_two_iff_integrable_sq cf.aestronglyMeasurable).2 n
 --> F : MemLp f 2 volume
 have R0 : MemLp (fun y => r y+d/2*f y) 2 := (memLp_two_iff_integrable_sq (Measurable.aestronglyMeasurable (by fun_prop))).2 ((h.add ((hi n).mul (d^2/4))).to (fun y => by simp only [r]; ring) rfl).i
 have R : MemLp r 2 := by simpa [Pi.sub_def] using R0.sub (F.const_mul (d/2))
 have a : Integrable fun y => r y*f y := R.integrable_mul F
 have b : Integrable fun y => r y*g y := R.integrable_mul (t.s.continuous.memLp_of_hasCompactSupport (p:=2) t.c)
 by_contra! z
 --> z : QQ (-9 / 4 - d) g < 0  ⊢ False
 have N : 0 ≤ ∫ y, g y^2 := integral_nonneg fun _ => sq_nonneg _
 have z' : QQ (-9/4) g< -d*∫ y, g y^2 := by unfold QQ at *; /-> z : (∫ (y : Y), en g y) - (-9 / 4 - d) * ∫ (y : Y), g y ^ 2 < 0  ⊢ (∫ (y : Y), en g y) - -9 / 4 * ∫ (y : Y), g y ^ 2 < -d * ∫ (y : Y), g y ^ 2 -/ linarith
 have ev : ∀ᶠ e:ℝ in 𝓝 0, ∀ y∈tsupport g, cut f e=ᶠ[𝓝 y] f := by
  refine IsCompact.eventually_forall_of_forall_eventually t.c fun y _ => ?_
  --> y : Y;  x✝ : y ∈ tsupport g  ⊢ ∀ᶠ (z : ℝ × Y) in 𝓝 (0, y), cut f z.1 =ᶠ[𝓝 z.2] f
  have : ∀ᶠ p:ℝ×Y in 𝓝 (0,y), ∀ i, bu (p.1•p.2 i)=1 := eventually_all.2 fun i => (Continuous.tendsto' (f:=fun p:ℝ×Y => p.1•p.2 i) (by fun_prop) (0,y) 0 (by simp)).eventually bu.eventuallyEq_one
  filter_upwards [this.eventually_nhds] with p h
  --> p : ℝ × Y;  h : ∀ᶠ (x : ℝ × Y) in 𝓝 p, ∀ (i : Fin 3), ↑bu (x.1 • x.2 i) = 1  ⊢ cut f p.1 =ᶠ[𝓝 p.2] f
  filter_upwards [(Eventually.curry_nhds (x:=p.1) (y:=p.2) h).self_of_nhds] with y h
  --> x✝ : y✝ ∈ tsupport g;  this : ∀ᶠ (p : ℝ × Y) in 𝓝 (0, y✝), ∀ (i : Fin 3), ↑bu (p.1 • p.2 i) = 1
  --> h : ∀ (i : Fin 3), ↑bu (p.1 • y i) = 1  ⊢ cut f p.1 y = f y
  simp [cut,xi,h]
 have G : (∫ y, r y*f y)*QQ (-9/4) g ≤ (∫ y, r y*g y)^2 := by
  refine le_of_tendsto ((lcut (m:= -9/4) s n ((hi a).to (fun y => by simp only [r]; ring) rfl)).mul_const _) ?_
  --> ⊢ ∀ᶠ (c : ℝ) in 𝓝[≠] 0, QQ (-9 / 4) (cut f c) * QQ (-9 / 4) g ≤ (∫ (y : Y), r y * g y) ^ 2
  filter_upwards [self_mem_nhdsWithin,ev.filter_mono nhdsWithin_le_nhds] with e k w
  --> e : ℝ;  k : e ∈ {0}ᶜ;  w : ∀ y ∈ tsupport g, cut f e =ᶠ[𝓝 y] f
  --> ⊢ QQ (-9 / 4) (cut f e) * QQ (-9 / 4) g ≤ (∫ (y : Y), r y * g y) ^ 2
  refine gap (tcut s k) t (by nlinarith) ((hi b).to (fun y => ?_) rfl)
  --> y : Y  ⊢ r y * g y = (HH (cut f e) y + 9 / 4 * cut f e y) * g y
  by_cases m : y∈tsupport g
  --> m : y ∈ tsupport g
  · have D {u v : Y → ℝ} (h : u=ᶠ[𝓝 y] v) (j) : pd j u=ᶠ[𝓝 y] pd j v := (h.fderiv (𝕜:=ℝ)).mono fun x h => by simp [pd,h]
    simp only [r,HH,(w y m).eq_of_nhds,(D (D (w y m) _) _).eq_of_nhds]
  --> m : y ∉ tsupport g
  · simp [image_eq_zero_of_notMem_tsupport m]
 have rr : HI volume (fun y => r y^2) _ := (h.sub ((hi a).mul d)).to (fun y => by simp only [r]; ring) rfl
 --> rr : HI volume (fun y => r y ^ 2) (v - d * ∫ (x : Y), r x * f x)
 have P := (integral_nonneg fun _ => sq_nonneg _).trans_eq rr.e
 --> P : 0 ≤ v - d * ∫ (x : Y), r x * f x
 have C := discrim_le_zero (a:=∫ y, g y^2) (b:=2*∫ y, r y*g y) (c:=v-d*∫ y, r y*f y) fun x => by
  --> x : ℝ
  --> ⊢ 0 ≤ (∫ (y : Y), g y ^ 2) * (x * x) + (2 * ∫ (y : Y), r y * g y) * x + (v - d * ∫ (y : Y), r y * f y)
  have := (integral_nonneg fun y => sq_nonneg (r y+x*g y)).trans_eq (((rr.add ((hi b).mul (2*x))).add ((hi t.n).mul (x^2))).eq fun y => by ring)
  --> this : 0 ≤ ((v - d * ∫ (x : Y), r x * f x) + 2 * x * ∫ (x : Y), r x * g x) + x ^ 2 * ∫ (x : Y), g x ^ 2
  linarith
 --> C : discrim (∫ (y : Y), g y ^ 2) (2 * ∫ (y : Y), r y * g y) (v - d * ∫ (y : Y), r y * f y) ≤ 0
 have B : ∫ y, r y*f y<0 := by nlinarith
 unfold discrim at C
 --> C : (2 * ∫ (y : Y), r y * g y) ^ 2 - (4 * ∫ (y : Y), g y ^ 2) * (v - d * ∫ (y : Y), r y * f y) ≤ 0
 nlinarith [mul_lt_mul_of_neg_left z' B,mul_nonneg N (neg_nonneg.2 nv.le)]
open Numerics
lemma sqq (A) : Sm (qq A) := ContDiff.sum fun a _ => contDiff_const.mul (ContDiff.norm_sq ℝ (by unfold ln; /-> ⊢ ContDiff ℝ ↑⊤ fun y => if a = 0 then y 0 else if a = 1 then y 1 else if a = 2 then y 2 else if a = 3 then y 1 - y 2 else if a = 4 then y 0 - y 2 else y 0 - y 1 -/ split_ifs <;> fun_prop))
lemma sga (A) : Sm (ga A) := (sqq A).neg.exp
lemma pline {f} (s : Sm f) (j y) (t:ℝ) : HasDerivAt (fun t:ℝ => f (y+t•dr j)) (pd j f (y+t•dr j)) t :=
 ((s.differentiable (by simp) _).hasFDerivAt.comp_hasDerivAt t (((hasDerivAt_id' t).smul_const (dr j)).const_add y)).congr_deriv (by simp [pd])
def bi (A : Cf) (y v : Y) := ∑ a∈R6, A a*∑ k, ln a y k*ln a v k
lemma pga (A j y) : pd j (pd j (ga A)) y=(4*bi A y (dr j)^2-2*qq A (dr j))*ga A y := by
 have e (v : Y) (t:ℝ) : qq A (y+t•v)=qq A y+t*(2*bi A y v+t*qq A v) := by simp [qq,bi,s6,ln,nsq,Fin.sum_univ_three]; ring
 have d (t:ℝ) : pd j (ga A) (y+t•dr j)=ga A (y+t•dr j)*(-2*bi A y (dr j)+t*(-2*qq A (dr j))) := by
  apply (pline (sga A) j y t).unique; simp only [ga,e]
  --> ⊢ HasDerivAt (fun t => rexp (-(qq A y + t * (2 * bi A y (dr j) + t * qq A (dr j))))) (rexp (-(qq A y + t * (2 * bi A y (dr j) + t * qq A (dr j)))) * …) t
  exact (((hasDerivAt_id' t).fun_mul ((hasDerivAt_mul_const _).const_add _)).const_add _).fun_neg.exp.congr_deriv (by ring)
 have h := pline (spd (sga A) j) j y 0
 --> h : HasDerivAt (fun t => pd j (ga A) (y + t • dr j)) (pd j (pd j (ga A)) (y + 0 • dr j)) 0
 simp only [d] at h
 --> h : HasDerivAt (fun t => ga A (y + t • dr j) * (-2 * bi A y (dr j) + t * (-2 * qq A (dr j)))) (pd j (pd j (ga A)) (y + 0 • dr j)) 0
 have := h.unique ((pline (sga A) j y 0).fun_mul ((hasDerivAt_mul_const _).const_add _))
 --> this : pd j (pd j (ga A)) (y + 0 • dr j) = pd j (ga A) (y + 0 • dr j) * (-2 * bi A y (dr j) + 0 * (-2 * qq A (dr j))) + ga A (y + 0 • dr j) * (-2 * qq A (dr j))
 rw [d] at this; simp only [zero_smul,add_zero] at this; rw [this]; /-> this : pd j (pd j (ga A)) y = ga A y * … * (-2 * bi A y (dr j) + 0 * (-2 * qq A (dr j))) + ga A y * (-2 * qq A (dr j))  ⊢ ga A y * (-2 * bi A y (dr j) + 0 * (-2 * qq A (dr j))) * (-2 * bi A y (dr j) + 0 * (-2 * qq A (dr j))) + ga A y * (-2 * qq A (dr j)) = … -/ ring
lemma hga (m A y) : hg m A y=HH (ga A) y-m*ga A y := by
 simp only [HH,hg,pga,sx,Fin.sum_univ_three]
 simp [wt,dr,bi,qq,s6,ln,nsq,ee,Fin.sum_univ_three,ta,ap,bb]; ring
abbrev P3 := Equiv.Perm (Fin 3)
def sg (s : ℕ) : P3 := [1,.swap 1 2,.swap 0 1,(finRotate 3)⁻¹,finRotate 3,.swap 0 2].getD s 1
lemma ssg (f : P3 → ℝ) : ∑ s∈R6, f (sg s)=∑ s, f s := by
 rw [Finset.sum_range]; /-> ⊢ ∑ i, f (sg ↑i) = ∑ s, f s -/ exact Function.Bijective.sum_comp (e:=fun s:Fin 6 => sg s) (by decide) f
lemma cov (i) {s} (h : s∈R6) (y : Y) : ga (At i s) y=ga (At i 0) (y∘sg s) ∧ ∀ m, hg m (At i s) y=hg m (At i 0) (y∘sg s) := by
 have : qq (At i s) y-qq (At i 0) (y∘sg s)=0 ∧ ta (At i s)-ta (At i 0)=0 ∧ qq (ap bb (At i s)) y-qq (ap bb (At i 0)) (y∘sg s)=0 ∧ VV y-VV (y∘sg s)=0 := by
  have h := Finset.mem_range.1 h
  --> h : s < 6
  have e : ∀ s<6, ∀ k, sg s k=([![0,1,2],![0,2,1],![1,0,2],![2,0,1],![1,2,0],![2,1,0]].getD s id) k := by decide
  simp only [Function.comp_def,e s h]
  interval_cases s <;> refine ⟨?_,?_,?_,?_⟩ <;> simp [qq,VV,ch,ta,s6,ln,At,pm,ap,bb,norm_sub_rev (y 1) (y 0),norm_sub_rev (y 2)] <;> ring
 simp only [sub_eq_zero] at this
 --> this : qq (At i s) y = qq (At i 0) (y ∘ ⇑(sg s)) ∧ ta (At i s) = ta (At i 0) ∧ qq (ap bb (At i s)) y = qq (ap bb (At i 0)) (y ∘ ⇑(sg s)) ∧ VV y = VV (y ∘ ⇑(sg s))
 simp [ga,hg,this]
def sy (f : ℕ → Y → ℝ) (y : Y) := ∑ i∈Finset.range nn, co i*∑ s:P3, f i (y∘s)
lemma sinv (f : Y → ℝ) (t : P3) (y : Y) : ∑ s:P3, f ((y∘t)∘s)=∑ s:P3, f (y∘s) := Equiv.sum_comp (Equiv.mulLeft t) fun s:P3 => f (y∘s)
lemma assemble (f g : ℕ → Y → ℝ) (a b c : ℝ) (k : ℕ → ℕ → Cf)
 (h : ∀ i<nn, ∀ j<nn, ∀ s∈R6, HI volume (fun y : Y => (a*f i y+b*g i y)*f j (y∘sg s)+(b*f i y+c*g i y)*g j (y∘sg s)) (Z0*k i j s))
 (n : ∑ i∈Finset.range nn, co i*(co i*(∑ s∈R6, k i i s)+2*∑ j∈Finset.range i, co j*∑ s∈R6, k i j s)<0) :
 ∃ v<0, HI volume (fun y => (a*sy f y+b*sy g y)*sy f y+(b*sy f y+c*sy g y)*sy g y) v := by
 let F i (y:Y) := ∑ s:P3, f i (y∘s)
 let G i (y:Y) := ∑ s:P3, g i (y∘s)
 have z : 0<6*Z0 := by unfold Z0; /-> ⊢ 0 < 6 * (π * √π) ^ 3 -/ positivity
 have I (i) (p : i<nn) (j) (q : j<nn) : HI volume (fun y => (a*F i y+b*G i y)*F j y+(b*F i y+c*G i y)*G j y) (6*Z0*∑ s∈R6, k i j s) := by
  have u := HI.sum R6 (h i p j q)
  --> u : HI volume (fun x => ∑ i_1 ∈ R6, ((a * f i x + b * g i x) * f j (x ∘ ⇑(sg i_1)) + (b * f i x + c * g i x) * g j (x ∘ ⇑(sg i_1)))) (∑ i_1 ∈ R6, Z0 * k i j i_1)
  have e (f : Y → ℝ) (y:Y) := ssg fun s => f (y∘s)
  --> e : ∀ (f : Y → ℝ) (y : Y), ∑ s ∈ R6, f (y ∘ ⇑(sg s)) = ∑ s, f (y ∘ ⇑s)
  simp only [Finset.sum_add_distrib,← Finset.mul_sum,e] at u
  --> u : HI volume (fun x => (a * f i x + b * g i x) * ∑ s, f j (x ∘ ⇑s) + (b * f i x + c * g i x) * ∑ s, g j (x ∘ ⇑s)) (Z0 * ∑ i_1 ∈ R6, k i j i_1)
  refine (HI.sum .univ fun (t:P3) _ => HI.perm (μ:=volume) u t).to (fun y => ?_) (by simp [Fintype.card_perm,Nat.factorial,mul_assoc])
  --> y : Fin 3 → Space
  --> ⊢ ∑ i_1, ((a * f i (y ∘ ⇑i_1) + b * g i (y ∘ ⇑i_1)) * ∑ s, f j ((y ∘ ⇑i_1) ∘ ⇑s) + (b * f i (y ∘ ⇑i_1) + c * g i (y ∘ ⇑i_1)) * ∑ s, g j ((y ∘ ⇑i_1) ∘ ⇑s)) = …
  simp only [sinv,Finset.sum_add_distrib,← Finset.sum_mul,← Finset.mul_sum,F,G]
 rw [← tri nn co (fun i j => ∑ s∈R6, k i j s) fun i p j q => mul_left_cancel₀ z.ne' ((I i p j q).e.symm.trans ((I j q i p).eq fun y => by ring))] at n
 --> n : ∑ i ∈ Finset.range nn, ∑ j ∈ Finset.range nn, co i * (co j * ∑ s ∈ R6, k i j s) < 0
 refine ⟨_,mul_neg_of_pos_of_neg z n,(HI.sum (.range nn) fun i p => HI.sum (.range nn) fun j q => (I i (Finset.mem_range.1 p) j (Finset.mem_range.1 q)).mul (co i*co j)).to (fun y => ?_) ?_⟩
 --> y : Y
 --> ⊢ ∑ i ∈ Finset.range nn, ∑ i_1 ∈ Finset.range nn, co i * co i_1 * ((a * F i y + b * G i y) * F i_1 y + (b * F i y + c * G i y) * G i_1 y) = …
 · rw [show sy f y=∑ i∈Finset.range nn, co i*F i y from rfl,show sy g y=∑ i∈Finset.range nn, co i*G i y from rfl,Finset.sum_comm]
   --> ⊢ ∑ y_1 ∈ Finset.range nn, ∑ x ∈ Finset.range nn, co x * co y_1 * ((a * F x y + b * G x y) * F y_1 y + (b * F x y + c * G x y) * G y_1 y) = (a * ∑ i ∈ Finset.range nn, co i * F i y + b * ∑ i ∈ Finset.range nn, co i * G i y) * ∑ i ∈ Finset.range nn, co i * F i y + (b * ∑ i ∈ Finset.range nn, co i * F i y + c * ∑ i ∈ Finset.range nn, co i * G i y) * ∑ i ∈ Finset.range nn, co i * G i y
   clear_value F G
   simp only [Finset.mul_sum,Finset.sum_mul,← Finset.sum_add_distrib]
   --> ⊢ … = ∑ x ∈ Finset.range nn, ∑ x_1 ∈ Finset.range nn, ((a * (co x_1 * F x_1 y) + b * (co x_1 * G x_1 y)) * (co x * F x y) + (b * (co x_1 * F x_1 y) + c * (co x_1 * G x_1 y)) * (co x * G x y))
   exact Finset.sum_congr rfl fun _ _ => Finset.sum_congr rfl fun _ _ => by ring
 --> ⊢ ∑ i ∈ Finset.range nn, ∑ i_1 ∈ Finset.range nn, co i * co i_1 * (6 * Z0 * ∑ s ∈ R6, k i i_1 s) = 6 * Z0 * ∑ i ∈ Finset.range nn, ∑ j ∈ Finset.range nn, co i * (co j * ∑ s ∈ R6, k i j s)
 · simp only [Finset.mul_sum (Finset.range nn)]
   --> ⊢ … = ∑ x ∈ Finset.range nn, ∑ i ∈ Finset.range nn, 6 * Z0 * (co x * (co i * ∑ s ∈ R6, k x i s))
   exact Finset.sum_congr rfl fun _ _ => Finset.sum_congr rfl fun _ _ => by ring
def ph := sy fun i => ga (At i 0)
lemma phe (m) : Sm ph ∧ ∀ y, sy (fun i => hg m (At i 0)) y=HH ph y-m*ph y := by
 let T := Finset.range nn ×ˢ R6
 have E (f : Cf → Y → ℝ) (h : ∀ i, ∀ s∈R6, ∀ y:Y, f (At i s) y=f (At i 0) (y∘sg s)) : sy (fun i => f (At i 0))=fun y => ∑ p∈T, co p.1*f (At p.1 p.2) y := by
  ext y; simp only [sy,T,Finset.sum_product,← ssg,Finset.mul_sum]
  --> y : Y
  --> ⊢ ∑ x ∈ Finset.range nn, ∑ i ∈ R6, co x * f (At x 0) (y ∘ ⇑(sg i)) = ∑ x ∈ Finset.range nn, ∑ x_1 ∈ R6, co x * f (At x x_1) y
  exact Finset.sum_congr rfl fun i _ => Finset.sum_congr rfl fun s k => by rw [h i s k]
 rw [ph,E ga fun i s k y => (cov i k y).1,E (hg m) fun i s k y => (cov i k y).2 m]
 --> ⊢ (ContDiff ℝ ↑⊤ fun y => ∑ p ∈ T, co p.1 * ga (At p.1 p.2) y) ∧ ∀ (y : Y), (fun y => ∑ p ∈ T, co p.1 * hg m (At p.1 p.2) y) y = HH (fun y => ∑ p ∈ T, co p.1 * ga (At p.1 p.2) y) y - m * (fun y => ∑ p ∈ T, co p.1 * ga (At p.1 p.2) y) y
 refine ⟨ContDiff.sum fun _ _ => contDiff_const.mul (sga _),fun y => ?_⟩
 --> y : Y
 have D (f : ℕ×ℕ → Y → ℝ) (s : ∀ p, Sm (f p)) (j) : pd j (fun y => ∑ p∈T, co p.1*f p y)=fun y => ∑ p∈T, co p.1*pd j (f p) y := by
  ext y; unfold pd; rw [(HasFDerivAt.fun_sum fun p _ => ((s p).differentiable (by simp) y).hasFDerivAt.const_mul (co p.1)).fderiv]; /-> ⊢ (∑ i ∈ T, co i.1 • fderiv ℝ (f i) y) (dr j) = ∑ p ∈ T, co p.1 * (fderiv ℝ (f p) y) (dr j) -/ simp
 simp only [hga,HH,D _ fun p => sga (At p.1 p.2),fun j => D _ fun p => spd (sga (At p.1 p.2)) j,mul_sub,Finset.sum_sub_distrib,Finset.mul_sum]
 --> ⊢ ∑ x ∈ T, co x.1 * (VV y * ga (At x.1 x.2) y) - ∑ x ∈ T, ∑ i, co x.1 * (wt i * pd i (pd i (ga (At x.1 x.2))) y) - ∑ x ∈ T, co x.1 * (m * ga (At x.1 x.2) y) = ∑ i ∈ T, VV y * (co i.1 * ga (At i.1 i.2) y) - ∑ x, ∑ i ∈ T, wt x * (co i.1 * pd x (pd x (ga (At i.1 i.2))) y) - ∑ i ∈ T, m * (co i.1 * ga (At i.1 i.2) y)
 rw [Finset.sum_comm]; /-> ⊢ … - ∑ y_1, ∑ x ∈ T, co x.1 * (wt y_1 * pd y_1 (pd y_1 (ga (At x.1 x.2))) y) - … = … -/ simp only [mul_left_comm]
lemma rel (h : Facts) : (∀ g, Te g → 0 ≤ QQ lo g) ∧ ∃ g, Te g ∧ QQ up g<0 ∧ ∀ (s:P3) (y:Y), g (y∘s)=g y := by
 have P (i) (p : i<nn) (s) (k : s∈R6) : Po (At i s) := h.1 i p s (Finset.mem_range.1 k)
 have s := (phe 0).1
 --> s : ContDiff ℝ (↑⊤) ph
 have n : Integrable fun y => ph y^2 := by
  apply MemLp.integrable_sq; unfold ph sy
  --> ⊢ MemLp (fun y => ∑ i ∈ Finset.range nn, co i * ∑ s, (fun i => ga (At i 0)) i (y ∘ ⇑s)) 2 volume
  refine memLp_finset_sum (f:=fun i (y:Y) => co i*∑ s:P3, ga (At i 0) (y∘s)) (Finset.range nn) fun i k => ?_
  --> i : ℕ;  k : i ∈ Finset.range nn  ⊢ MemLp (fun y => co i * ∑ s, ga (At i 0) (y ∘ ⇑s)) 2 volume
  apply MemLp.const_mul
  --> ⊢ MemLp (fun x => ∑ s, ga (At i 0) (x ∘ ⇑s)) 2 volume
  refine memLp_finset_sum (f:=fun (s:P3) (y:Y) => ga (At i 0) (y∘s)) Finset.univ fun t _ => ?_
  --> t : P3;  x✝ : t ∈ Finset.univ  ⊢ MemLp (fun y => ga (At i 0) (y ∘ ⇑t)) 2 volume
  have p := P i (Finset.mem_range.1 k) 0 (by simp)
  --> p : Po (At i 0)
  exact (memLp_two_iff_integrable_sq ((cga _).comp (continuous_pi fun i => continuous_apply (t i))).aestronglyMeasurable).2 ((HI.perm (μ:=volume) (i0 (p.add p)) t).to (fun y => by rw [gadd,sq]; rfl) rfl).i
 constructor
 --> ⊢ ∀ (g : Y → ℝ), Te g → 0 ≤ QQ lo g
 · obtain ⟨v,p,k⟩ := assemble (fun i => hg mid (At i 0)) (fun i => ga (At i 0)) 1 0 (-rad) k2 (fun i p j q s k => (K2 i j s ((P i p 0 (by simp)).add (P j q s k))).to (fun y => by rw [(cov j k y).1,(cov j k y).2]; ring) rfl) h.2.2.1
   --> v : ℝ;  p : v < 0
   --> k : HI volume (fun y => (1 * sy (fun i => hg mid (At i 0)) y + 0 * sy (fun i => ga (At i 0)) y) * sy (fun i => hg mid (At i 0)) y + (0 * sy (fun i => hg mid (At i 0)) y + -rad * sy (fun i => ga (At i 0)) y) * sy (fun i => ga (At i 0)) y) v
   exact fun g => temple s n (by norm_num [lo]) (k.to (fun y => by rw [(phe _).2,← ph,mid,rad]; ring) rfl) p
 --> ⊢ ∃ g, Te g ∧ QQ up g < 0 ∧ ∀ (s : P3) (y : Y), g (y ∘ ⇑s) = g y
 · obtain ⟨v,p,k⟩ := assemble (fun i => hg up (At i 0)) (fun i => ga (At i 0)) 0 1 0 k1 (fun i p j q s k => (K1 i j s ((P i p 0 (by simp)).add (P j q s k))).to (fun y => by rw [(cov j k y).1,(cov j k y).2]; ring) rfl) h.2.1
   --> v : ℝ;  p : v < 0
   --> k : HI volume (fun y => (0 * sy (fun i => hg up (At i 0)) y + 1 * sy (fun i => ga (At i 0)) y) * sy (fun i => hg up (At i 0)) y + (1 * sy (fun i => hg up (At i 0)) y + 0 * sy (fun i => ga (At i 0)) y) * sy (fun i => ga (At i 0)) y) v
   obtain ⟨e,a,b⟩ := (((lcut (m:=up) s n ((k.mul (1/2)).to (fun y => by rw [(phe _).2,← ph]; ring) rfl)).eventually_lt_const (show 1/2*v<0 by linarith)).and self_mem_nhdsWithin).exists
   --> e : ℝ;  a : QQ up (cut ph e) < 0;  b : e ∉ {0}
   refine ⟨_,tcut s b,a,fun t y => ?_⟩
   --> t : P3;  y : Y  ⊢ cut ph e (y ∘ ⇑t) = cut ph e y
   simp only [cut,ph,sy,sinv]; congr 1; /-> ⊢ xi (e • y ∘ ⇑t) = xi (e • y) -/ exact Equiv.prod_comp t fun i => bu (e•y i)
open Numerics
abbrev X4 := Fin 4 → Space
def lm (e : ℝ) : X4 →ₗ[ℝ] Y×Space where
 toFun x := (fun i => (9661:ℝ)•(x i.castSucc-x 3),e•((9661/10:ℝ)•(∑ i:Fin 3, x i.castSucc)+(36434:ℝ)•x 3))
 map_add' x y := by ext <;> simp [Fin.sum_univ_three] <;> ring
 map_smul' x y := by ext <;> simp [Fin.sum_univ_three] <;> ring
lemma exL {e:ℝ} (h : e≠0) : ∃ L : X4 ≃L[ℝ] Y×Space, ∀ x, L x=lm e x := by
 have s : Function.Surjective (lm e) := fun p => by
  --> p : Y × Space  ⊢ ∃ a, (lm e) a = p
  let z := (10/393323:ℝ)•(e⁻¹•p.2-(1/10:ℝ)•(p.1 0+p.1 1+p.1 2))
  use ![z+(1/9661:ℝ)•p.1 0,z+(1/9661:ℝ)•p.1 1,z+(1/9661:ℝ)•p.1 2,z]
  --> ⊢ (lm e) ![z + (1 / 9661) • p.1 0, z + (1 / 9661) • p.1 1, z + (1 / 9661) • p.1 2, z] = p
  ext1
  --> ⊢ ((lm e) ![z + (1 / 9661) • p.1 0, z + (1 / 9661) • p.1 1, z + (1 / 9661) • p.1 2, z]).1 = p.1
  · ext1 i; /-> i : Fin 3  ⊢ ((lm e) ![z + (1 / 9661) • p.1 0, z + (1 / 9661) • p.1 1, z + (1 / 9661) • p.1 2, z]).1 i = p.1 i -/ fin_cases i <;> simp [lm]
  --> ⊢ ((lm e) ![z + (1 / 9661) • p.1 0, z + (1 / 9661) • p.1 1, z + (1 / 9661) • p.1 2, z]).2 = p.2
  · ext; simp [lm,z,Fin.sum_univ_three]; field_simp; /-> i✝ : Fin 3  ⊢ (long) -/ ring
 exact ⟨(LinearEquiv.ofBijective (lm e) ⟨(LinearMap.injective_iff_surjective_of_finrank_eq_finrank (by simp [Module.finrank_pi_fintype])).2 s,s⟩).toContinuousLinearEquiv,fun _ => rfl⟩
lemma jac (L : X4 ≃L[ℝ] Y×Space) : ∃ c:ℝ, 0<c ∧ ∀ f : Y×Space → ℝ, ∫ x, f (L x)=c*∫ p, f p ∂volume.prod volume := by
 let ν : Measure (Y×Space) := volume.prod volume
 have : ν.IsAddHaarMeasure := Measure.prod.instIsAddHaarMeasure _ _
 have := L.isAddHaarMeasure_map volume
 --> this : (Measure.map (⇑L) volume).IsAddHaarMeasure
 refine ⟨(volume.map L).addHaarScalarFactor ν,Measure.addHaarScalarFactor_pos_of_isAddHaarMeasure _ _,fun f => ?_⟩
 --> f : Y × Space → ℝ  ⊢ ∫ (x : X4), f (L x) = ↑((Measure.map (⇑L) volume).addHaarScalarFactor ν) * …
 have e : ∫ p, f p ∂volume.map L=∫ x, f (L x) := L.toHomeomorph.measurableEmbedding.integral_map f
 rw [← e]; conv_lhs => rw [Measure.isAddLeftInvariant_eq_smul (volume.map L) ν,integral_smul_nnreal_measure]
 --> ⊢ … ν • ∫ (x : Y × Space), f x ∂ν = ↑((Measure.map (⇑L) volume).addHaarScalarFactor ν) * …
 rfl
def de (f : X4 → ℝ) (x) := kinetic particles.mass f x+particles.potential x*f x^2
def kr (F : Y×Space → ℝ) (p : Y×Space) := ∑ k, fderiv ℝ (fun z => F (p.1,z)) p.2 (ee k)^2
lemma par {F : Y×Space → ℝ} (s : Sm F) (y z) : (∀ j, pd j (fun y => F (y,z)) y=fderiv ℝ F (y,z) (dr j,0)) ∧ ∀ v, fderiv ℝ (fun z => F (y,z)) z v=fderiv ℝ F (y,z) (0,v) := by
 have d := (s.differentiable (by simp) (y,z)).hasFDerivAt
 --> d : HasFDerivAt F (fderiv ℝ F (y, z)) (y, z)
 have a : HasFDerivAt (fun y => F (y,z)) _ y := d.comp y (hasFDerivAt_prodMk_left (𝕜:=ℝ) y z)
 --> a : HasFDerivAt (fun y => F (y, z)) (fderiv ℝ F (y, z) ∘SL ContinuousLinearMap.inl ℝ Y Space) y
 have b : HasFDerivAt (fun z => F (y,z)) _ z := d.comp z (hasFDerivAt_prodMk_right (𝕜:=ℝ) y z)
 --> b : HasFDerivAt (fun z => F (y, z)) (fderiv ℝ F (y, z) ∘SL ContinuousLinearMap.inr ℝ Y Space) z
 exact ⟨fun j => by simp [pd,a.fderiv],fun v => by simp [b.fderiv]⟩
lemma dens {e} {L : X4 ≃L[ℝ] Y×Space} (l : ∀ x, L x=lm e x) {F : Y×Space → ℝ} (s : Sm F) (x) : de (F ∘ L) x=48305*en (fun y => F (y,(L x).2)) (L x).1+393323/20*e^2*kr F (L x) := by
 have v : particles.potential x=48305*VV (L x).1 := by
  have I (i:Fin 4) : Finset.Iio i=Finset.univ.filter (· < i) := by ext; /-> ⊢ a✝ ∈ Finset.Iio i ↔ a✝ ∈ {x | x < i} -/ simp
  simp only [particles,moving,I,Finset.sum_filter,Fin.sum_univ_four]
  simp [nuclearRepulsion,VV,s6,ch,ln,l,lm,← smul_sub,norm_smul,norm_sub_rev (x 3),norm_sub_rev (x 1) (x 0),norm_sub_rev (x 2) (x 0),norm_sub_rev (x 2) (x 1)]; /-> ⊢ ‖x 0 - x 1‖⁻¹ + (‖x 0 - x 2‖⁻¹ + ‖x 1 - x 2‖⁻¹) + (-10 / ‖x 0 - x 3‖ + -10 / ‖x 1 - x 3‖ + -10 / ‖x 2 - x 3‖) = 48305 * (-(2 * (‖x 0 - x 3‖⁻¹ * 9661⁻¹)) + -(2 * (‖x 1 - x 3‖⁻¹ * 9661⁻¹)) + -(2 * (‖x 2 - x 3‖⁻¹ * 9661⁻¹)) + 5⁻¹ * (‖x 1 - x 2‖⁻¹ * 9661⁻¹) + 5⁻¹ * (‖x 0 - x 2‖⁻¹ * 9661⁻¹) + 5⁻¹ * (‖x 0 - x 1‖⁻¹ * 9661⁻¹)) -/ ring
 have w (i k) : L (Pi.single i (EuclideanSpace.single k 1))=(![9661,9661,9661,-9661] i:ℝ)•((dr (i,k),0):Y×Space)+(e*particles.mass i)•(0,ee k) := by
  rw [l]; change lm e (Pi.single i (ee k))=_; ext1
  --> ⊢ ((lm e) (Pi.single i (ee k))).1 = (… + (e * particles.mass i) • (0, ee k)).1
  · ext1 j; /-> j : Fin 3  ⊢ ((lm e) (Pi.single i (ee k))).1 j = … j -/ fin_cases i <;> fin_cases j <;> simp [lm,dr]
  --> ⊢ ((lm e) (Pi.single i (ee k))).2 = (… + (e * particles.mass i) • (0, ee k)).2
  · fin_cases i <;> simp [lm,particles,moving,Fin.sum_univ_three] <;> module
 simp only [de,v,kinetic,en,kr,(par s _ _).1,(par s _ _).2,L.comp_right_fderiv,ContinuousLinearMap.comp_apply,ContinuousLinearEquiv.coe_coe,w,map_add,map_smul]
 --> ⊢ ∑ x_1, ∑ x_2, (![9661, 9661, 9661, -9661] x_1 • (fderiv ℝ F (L x)) (dr (x_1, x_2), 0) + (e * particles.mass x_1) • (fderiv ℝ F (L x)) (0, ee x_2)) ^ 2 / (2 * particles.mass x_1) + 48305 * VV (L x).1 * (F ∘ ⇑L) x ^ 2 = 48305 * (∑ x_1, wt x_1 * (fderiv ℝ F ((L x).1, (L x).2)) (dr x_1, 0) ^ 2 + VV (L x).1 * F ((L x).1, (L x).2) ^ 2) + 393323 / 20 * e ^ 2 * ∑ x_1, (fderiv ℝ F ((L x).1, (L x).2)) (0, ee x_1) ^ 2
 have d (k) : ((dr (3,k),0):Y×Space)=(dr (0,k),0)+(dr (1,k),0)+(dr (2,k),0) := by
  ext1
  --> ⊢ (dr (3, k), 0).1 = ((dr (0, k), 0) + (dr (1, k), 0) + (dr (2, k), 0)).1
  · ext1 i; /-> i : Fin 3  ⊢ (dr (3, k), 0).1 i = ((dr (0, k), 0) + (dr (1, k), 0) + (dr (2, k), 0)).1 i -/ fin_cases i <;> simp [dr]
  --> ⊢ (dr (3, k), 0).2 = ((dr (0, k), 0) + (dr (1, k), 0) + (dr (2, k), 0)).2
  · simp
 simp only [sx,Fin.sum_univ_four,d,map_add]
 simp [sx,Fin.sum_univ_four,Fin.sum_univ_three,wt,particles,moving]; ring
lemma lower (h : ∀ g, Te g → 0 ≤ QQ lo g) (f) (t : particles.IsState f) : 48305*lo ≤ particles.energy f := by
 obtain ⟨L,l⟩ := exL one_ne_zero
 --> L : X4 ≃L[ℝ] Y × Space;  l : ∀ (x : X4), L x = (lm 1) x
 obtain ⟨c,pc,J⟩ := jac L
 --> c : ℝ;  pc : 0 < c
 --> J : ∀ (f : Y × Space → ℝ), ∫ (x : X4), f (L x) = c * ∫ (p : Y × Space), f p ∂volume.prod volume
 obtain ⟨F,s,k,rfl⟩ : ∃ F : Y×Space → ℝ, Sm F ∧ HasCompactSupport F ∧ f=F ∘ L := ⟨f ∘ L.symm,t.1.comp L.symm.contDiff,t.2.1.comp_homeomorph L.symm.toHomeomorph,by ext; /-> x✝ : Fin 4 → Space  ⊢ f x✝ = ((f ∘ ⇑L.symm) ∘ ⇑L) x✝ -/ simp⟩
 --> ⊢ 48305 * lo ≤ particles.energy (F ∘ ⇑L)
 have S {u : Y×Space → ℝ} (c : Continuous u) (k : HasCompactSupport u) : Integrable (fun p => u p^2) (volume.prod volume) := by simp only [sq]; /-> ⊢ Integrable (fun p => u p * u p) (volume.prod volume) -/ exact (c.mul c).integrable_of_hasCompactSupport k.mul_left
 have D (v) := hi (S ((s.continuous_fderiv (by simp)).clm_apply continuous_const) (k.fderiv_apply ℝ v))
 --> D : ∀ (v : Y × Space), HI (volume.prod volume) (fun p => (fderiv ℝ F p) v ^ 2) (∫ (x : Y × Space), (fderiv ℝ F x) v ^ 2 ∂volume.prod volume)
 have cF := s.continuous
 --> cF : Continuous F
 have V (a) (m : a∈R6) : Integrable (fun p : Y×Space => ‖ln a p.1‖⁻¹*F p^2) (volume.prod volume) := by
  have := ((j0 (A:=fun _ => 1) (by norm_num [Po,ap,pp,dd]) (Finset.mem_range.1 m)).i.mul_prod (g1 one_pos 0).i).locallyIntegrable.integrable_smul_right_of_hasCompactSupport (g:=fun p => F p/(ga (fun _ => 1) p.1*exp (-1*‖p.2-0‖^2))*F p) (by fun_prop (disch:=simp [ga])) k.mul_left
  --> this : Integrable (fun x => (‖ln a x.1‖⁻¹ * ga (fun x => 1) x.1 * rexp (-1 * ‖x.2 - 0‖ ^ 2)) • (F x / (ga (fun x => 1) x.1 * rexp (-1 * ‖x.2 - 0‖ ^ 2)) * F x)) (volume.prod volume)
  exact this.congr (.of_forall fun p => by simp only [ga,smul_eq_mul]; /-> p : Y × Space  ⊢ ‖ln a p.1‖⁻¹ * rexp (-qq (fun x => 1) p.1) * rexp (-1 * ‖p.2 - 0‖ ^ 2) * (F p / (rexp (-qq (fun x => 1) p.1) * rexp (-1 * ‖p.2 - 0‖ ^ 2)) * F p) = ‖ln a p.1‖⁻¹ * F p ^ 2 -/ field_simp)
 have a : Integrable (fun p : Y×Space => en (fun y => F (y,p.2)) p.1) (volume.prod volume) := (((HI.sum .univ fun j _ => (D (dr j,0)).mul (wt j)).add (HI.sum R6 fun a m => (hi (V a m)).mul (ch a))).to (fun p => by simp only [en,(par s _ _).1,VV,s6]; ring) rfl).i
 have b : Integrable (kr F) (volume.prod volume) := ((HI.sum .univ fun j _ => D (0,ee j)).to (fun p => by simp only [kr,(par s _ _).2]) rfl).i
 have n := (J fun p => F p^2).symm.trans t.2.2.2
 --> n : c * ∫ (p : Y × Space), F p ^ 2 ∂volume.prod volume = 1
 have q := (hi a).sub ((hi (S cF k)).mul lo)
 --> q : HI (volume.prod volume) (fun x => en (fun y => F (y, x.2)) x.1 - lo * F x ^ 2) (∫ (x : Y × Space), en (fun y => F (y, x.2)) x.1 ∂volume.prod volume - lo * ∫ (x : Y × Space), F x ^ 2 ∂volume.prod volume)
 have p := (integral_nonneg fun z => by
  --> z : Space  ⊢ 0 z ≤ ∫ (x : Y), en (fun y => F (y, (x, z).2)) (x, z).1 - lo * F (x, z) ^ 2
  have t : Te fun y => F (y,z) := ⟨s.comp (by fun_prop),.intro (IsCompact.image k continuous_fst) fun y h => image_eq_zero_of_notMem_tsupport (f:=F) fun m => h ⟨_,m,rfl⟩⟩
  exact (h _ t).trans_eq (t.q lo).e.symm).trans_eq ((integral_prod_symm _ q.i).symm.trans q.e)
 --> p : 0 ≤ ∫ (x : Y × Space), en (fun y => F (y, x.2)) x.1 ∂volume.prod volume - lo * ∫ (x : Y × Space), F x ^ 2 ∂volume.prod volume
 have r : 0 ≤ ∫ p, kr F p ∂volume.prod volume := integral_nonneg fun p => by unfold kr; /-> p : Y × Space  ⊢ 0 p ≤ ∑ k, (fderiv ℝ (fun z => F (p.1, z)) p.2) (ee k) ^ 2 -/ positivity
 change _ ≤ ∫ x, de _ x
 --> ⊢ 48305 * lo ≤ ∫ (x : Fin 4 → Space), de (F ∘ ⇑L) x
 simp only [dens l s]
 --> ⊢ 48305 * lo ≤ ∫ (x : Fin 4 → Space), 48305 * en (fun y => F (y, (L x).2)) (L x).1 + 393323 / 20 * 1 ^ 2 * kr F (L x)
 rw [(J _).trans (congrArg (c*·) (((hi a).mul 48305).add ((hi b).mul (393323/20*1^2))).e)]
 --> ⊢ 48305 * lo ≤ c * (48305 * ∫ (x : Y × Space), en (fun y => F (y, x.2)) x.1 ∂volume.prod volume + 393323 / 20 * 1 ^ 2 * ∫ (x : Y × Space), kr F x ∂volume.prod volume)
 have := congrArg (lo*·) n
 --> this : lo * (c * ∫ (p : Y × Space), F p ^ 2 ∂volume.prod volume) = lo * 1
 nlinarith [mul_nonneg pc.le p,mul_nonneg pc.le r]
set_option synthInstance.maxSize 2000 in
lemma upper {g} (t : Te g) (q : QQ up g<0) (sy : ∀ (s:P3) (y:Y), g (y∘s)=g y) : ∃ f, particles.IsState f ∧ particles.energy f<48305*up := by
 have sb : Sm bu := bu.contDiff
 have S {u : Space → ℝ} (c : Continuous u) (k : HasCompactSupport u) : Integrable (fun p => u p^2) := by simp only [sq]; /-> ⊢ Integrable (fun p => u p * u p) volume -/ exact (c.mul c).integrable_of_hasCompactSupport k.mul_left
 have ib := S sb.continuous bu.hasCompactSupport
 --> ib : Integrable (fun p => ↑bu p ^ 2) volume
 obtain ⟨K,ik⟩ : ∃ K, HI volume (fun z => ∑ k, fderiv ℝ bu z (ee k)^2) K := ⟨_,HI.sum .univ fun k _ => hi (S ((sb.continuous_fderiv (by simp)).clm_apply continuous_const) (bu.hasCompactSupport.fderiv_apply ℝ _))⟩
 have pb : 0<∫ z, bu z^2 := integral_pos_of_integrable_nonneg_nonzero (x:=0) (sb.continuous.pow 2) ib (fun _ => sq_nonneg _) (by simp [bu0])
 obtain ⟨y,ny⟩ : ∃ y, g y≠0 := by by_contra! z; rw [funext z] at q; /-> q : (QQ up fun x => 0) < 0;  z : ∀ (y : Y), g y = 0  ⊢ False -/ simp [QQ,en,pd] at q
 have pg : 0<∫ y, g y^2 := integral_pos_of_integrable_nonneg_nonzero (x:=y) (t.s.continuous.pow 2) t.n (fun _ => sq_nonneg _) (by simpa)
 have ev : ∀ᶠ e:ℝ in 𝓝 0, 48305*(QQ up g*∫ z, bu z^2)+393323/20*e^2*((∫ y, g y^2)*K)<0 := ContinuousAt.eventually_lt (by fun_prop) (by fun_prop) (by nlinarith)
 obtain ⟨e,he,ne⟩ := ((ev.filter_mono (nhdsWithin_le_nhds (s:={0}ᶜ))).and self_mem_nhdsWithin).exists
 --> e : ℝ
 --> he : 48305 * (QQ up g * ∫ (z : Space), ↑bu z ^ 2) + 393323 / 20 * e ^ 2 * ((∫ (y : Y), g y ^ 2) * K) < 0
 --> ne : e ∉ {0}
 obtain ⟨L,l⟩ := exL ne
 --> L : X4 ≃L[ℝ] Y × Space;  l : ∀ (x : X4), L x = (lm e) x
 obtain ⟨c,pc,J⟩ := jac L
 --> c : ℝ;  pc : 0 < c
 --> J : ∀ (f : Y × Space → ℝ), ∫ (x : X4), f (L x) = c * ∫ (p : Y × Space), f p ∂volume.prod volume
 obtain ⟨a,pa,n⟩ : ∃ a:ℝ, 0<a ∧ c*(a^2*((∫ y, g y^2)*∫ z, bu z^2))=1 := ⟨√(1/(c*((∫ y, g y^2)*∫ z, bu z^2))),by positivity,by rw [sq_sqrt (by positivity)]; /-> ⊢ c * (1 / (c * ((∫ (y : Y), g y ^ 2) * ∫ (z : Space), ↑bu z ^ 2)) * ((∫ (y : Y), g y ^ 2) * ∫ (z : Space), ↑bu z ^ 2)) = 1 -/ field_simp⟩
 let F (p : Y×Space) := a*g p.1*bu p.2
 have s : Sm F := (contDiff_const.mul (t.s.comp contDiff_fst)).mul (sb.comp contDiff_snd)
 have k : HasCompactSupport F := .intro (IsCompact.prod t.c bu.hasCompactSupport) fun p h => by
  --> p : Y × Space;  h : p ∉ tsupport g ×ˢ tsupport ↑bu  ⊢ F p = 0
  rcases not_and_or.1 h with h|h <;> simp [F,image_eq_zero_of_notMem_tsupport h]
 have P {u : Y → ℝ} {v : Space → ℝ} {a b} (h : HI volume u a) (k : HI volume v b) : HI (volume.prod volume) (fun p : Y×Space => u p.1*v p.2) (a*b) := ⟨h.i.mul_prod k.i,by rw [integral_prod_mul,h.e,k.e]⟩
 refine ⟨F ∘ L,⟨s.comp L.contDiff,k.comp_homeomorph L.toHomeomorph,?_,?_⟩,?_⟩
 --> ⊢ particles.Allowed (F ∘ ⇑L)
 · intro i j u v x
   --> i j : Fin 4;  u : i ≠ j;  v : ![0, 0, 0, 1] i = ![0, 0, 0, 1] j;  x : Fin 4 → Space
   --> ⊢ (F ∘ ⇑L) (x ∘ ⇑(Equiv.swap i j)) = if ![0, 0, 0, 1] i ∈ [0] then (F ∘ ⇑L) x else -(F ∘ ⇑L) x
   obtain ⟨z,w,σ,m⟩ := (by decide : ∀ i j:Fin 4, i≠j → ![0,0,0,1] i=![0,0,0,1] j → ![0,0,0,1] i∈[0] ∧ Equiv.swap i j 3=3 ∧ ∃ σ:P3, ∀ k:Fin 3, Equiv.swap i j k.castSucc=(σ k).castSucc) i j u v
   --> z : ![0, 0, 0, 1] i ∈ [0];  w : (Equiv.swap i j) 3 = 3;  σ : P3
   --> m : ∀ (k : Fin 3), (Equiv.swap i j) k.castSucc = (σ k).castSucc
   rw [if_pos z]
   --> ⊢ (F ∘ ⇑L) (x ∘ ⇑(Equiv.swap i j)) = (F ∘ ⇑L) x
   simp only [Function.comp_apply,F,l,lm,LinearMap.coe_mk,AddHom.coe_mk,w,m,Equiv.sum_comp σ fun i => x i.castSucc]
   --> ⊢ (a * g fun i => 9661 • (x (σ i).castSucc - x 3)) * ↑bu (e • ((9661 / 10) • ∑ i, x i.castSucc + 36434 • x 3)) = (a * g fun i => 9661 • (x i.castSucc - x 3)) * ↑bu (e • ((9661 / 10) • ∑ i, x i.castSucc + 36434 • x 3))
   congr 2; /-> ⊢ (g fun i => 9661 • (x (σ i).castSucc - x 3)) = g fun i => 9661 • (x i.castSucc - x 3) -/ exact sy σ fun i => (9661:ℝ)•(x i.castSucc-x 3)
 --> ⊢ ∫ (x : Fin 4 → Space), (F ∘ ⇑L) x ^ 2 = 1
 · refine (J fun p => F p^2).trans ?_
   --> ⊢ c * ∫ (p : Y × Space), F p ^ 2 ∂volume.prod volume = 1
   rwa [((P (hi t.n) (hi ib)).mul (a^2)).eq (g:=fun p => F p^2) fun p => by simp only [F]; /-> p : Y × Space  ⊢ a ^ 2 * (g p.1 ^ 2 * ↑bu p.2 ^ 2) = (a * g p.1 * ↑bu p.2) ^ 2 -/ ring]
 --> ⊢ particles.energy (F ∘ ⇑L) < 48305 * up
 · change ∫ x, de _ x<_
   --> ⊢ ∫ (x : Fin 4 → Space), de (F ∘ ⇑L) x < 48305 * up
   simp only [dens l s]
   --> ⊢ ∫ (x : Fin 4 → Space), 48305 * en (fun y => F (y, (L x).2)) (L x).1 + 393323 / 20 * e ^ 2 * kr F (L x) < 48305 * up
   have E := ((((P (hi t.e) (hi ib)).mul 48305).add ((P (hi t.n) ik).mul (393323/20*e^2))).mul (a^2)).eq (g:=fun p => 48305*en (fun y => F (y,p.2)) p.1+393323/20*e^2*kr F p) fun p => by
    --> p : Y × Space
    --> ⊢ a ^ 2 * (48305 * (en g p.1 * ↑bu p.2 ^ 2) + 393323 / 20 * e ^ 2 * (g p.1 ^ 2 * ∑ k, (fderiv ℝ (↑bu) p.2) (ee k) ^ 2)) = 48305 * en (fun y => F (y, p.2)) p.1 + 393323 / 20 * e ^ 2 * kr F p
    simp only [en,kr,F,pd,(((t.s.differentiable (by simp) p.1).hasFDerivAt.const_mul a).mul_const (bu p.2)).fderiv,fderiv_const_mul (sb.differentiable (by simp) p.2)]
    --> ⊢ a ^ 2 * (48305 * ((∑ j, wt j * (fderiv ℝ g p.1) (dr j) ^ 2 + VV p.1 * g p.1 ^ 2) * ↑bu p.2 ^ 2) + …) = 48305 * (∑ x, wt x * (↑bu p.2 • a • fderiv ℝ g p.1) (dr x) ^ 2 + VV p.1 * (a * g p.1 * ↑bu p.2) ^ 2) + 393323 / 20 * e ^ 2 * ∑ x, ((a * g p.1) • fderiv ℝ (↑bu) p.2) (ee x) ^ 2
    simp [sx,Fin.sum_univ_three]; ring
   --> E : ∫ (x : Y × Space), 48305 * en (fun y => F (y, x.2)) x.1 + 393323 / 20 * e ^ 2 * kr F x ∂volume.prod volume = a ^ 2 * (48305 * ((∫ (x : Y), en g x) * ∫ (x : Space), ↑bu x ^ 2) + 393323 / 20 * e ^ 2 * ((∫ (x : Y), g x ^ 2) * K))
   rw [(J _).trans (congrArg (c*·) E)]
   --> ⊢ c * (a ^ 2 * (48305 * ((∫ (x : Y), en g x) * ∫ (x : Space), ↑bu x ^ 2) + 393323 / 20 * e ^ 2 * ((∫ (x : Y), g x ^ 2) * K))) < 48305 * up
   have := mul_neg_of_pos_of_neg (show 0<c*a^2 by positivity) he
   --> this : c * a ^ 2 * (48305 * (QQ up g * ∫ (z : Space), ↑bu z ^ 2) + 393323 / 20 * e ^ 2 * ((∫ (y : Y), g y ^ 2) * K)) < 0
   unfold QQ at this; /-> this : c * a ^ 2 * (48305 * (((∫ (y : Y), en g y) - up * ∫ (y : Y), g y ^ 2) * ∫ (z : Space), ↑bu z ^ 2) + …) < 0 -/ linear_combination this+48305*up*n
lemma final (h : Facts) (a b : ℝ) (ha : a=48305*lo) (hb : b=48305*up) : Claim a ∧ ¬Claim b := by
 obtain ⟨l,g,t,q,s⟩ := rel h
 --> l : ∀ (g : Y → ℝ), Te g → 0 ≤ QQ lo g;  g : Y → ℝ;  t : Te g;  q : QQ up g < 0
 --> s : ∀ (s : P3) (y : Y), g (y ∘ ⇑s) = g y
 obtain ⟨f,u,v⟩ := upper t q s
 --> f : (Fin 4 → Space) → ℝ;  u : particles.IsState f;  v : particles.energy f < 48305 * up
 subst ha hb
 --> ⊢ Claim (48305 * lo) ∧ ¬Claim (48305 * up)
 have B : 48305*lo∈lowerBounds (particles.energy '' {f | particles.IsState f}) := by rintro _ ⟨f,t,rfl⟩; /-> u : particles.IsState f✝;  v : particles.energy f✝ < 48305 * up;  t : f ∈ {f | particles.IsState f}  ⊢ 48305 * lo ≤ particles.energy f -/ exact lower l f t
 exact ⟨le_csInf ⟨_,f,u,rfl⟩ B,not_le.2 ((csInf_le ⟨_,B⟩ ⟨f,u,rfl⟩).trans_lt v)⟩
theorem main : Facts → Claim (-124228.9637666) ∧ ¬Claim (-124228.9632607) := fun h => final h _ _ (by norm_num [Numerics.lo]) (by norm_num [Numerics.up])
```
